# Two isomers of BeLiNH: bounds proved in Lean

## Problem

I want rigorous lower and upper bounds on the ground-state energy of BeLiNH at a geometry A minus that at a geometry B, in hartree. A is the radical BeLiNH (SMILES [Li][N][BeH]). B is the cluster BeLiNH. The Hamiltonian is the nonrelativistic Coulomb one, with fixed point nuclei, and each energy includes their repulsion. The Lean file below gives their positions in bohr. Each energy is the infimum over states of every spin.

## Result

The exact value is between -64.292 and 63.961.

## The claim in Lean 4

```lean
import Mathlib

open MeasureTheory

abbrev Space := EuclideanSpace ℝ (Fin 3)

/-- `N` quantum particles: their masses, their potential energy, and a condition on their wave function. -/
structure Particles (N : ℕ) where
  mass : Fin N → ℝ
  potential : (Fin N → Space) → ℝ
  Allowed : ((Fin N → Space) → ℝ) → Prop

def Particles.IsState {N : ℕ} (S : Particles N) (ψ : (Fin N → Space) → ℝ) : Prop :=
  ContDiff ℝ (⊤ : ℕ∞) ψ ∧ HasCompactSupport ψ ∧ S.Allowed ψ ∧ ∫ x, ψ x ^ 2 = 1

noncomputable def kinetic {N : ℕ} (mass : Fin N → ℝ) (ψ : (Fin N → Space) → ℝ)
    (x : Fin N → Space) : ℝ :=
  ∑ i, ∑ k, fderiv ℝ ψ x (Pi.single i (EuclideanSpace.single k 1)) ^ 2 / (2 * mass i)

noncomputable def Particles.energy {N : ℕ} (S : Particles N) (ψ : (Fin N → Space) → ℝ) : ℝ :=
  ∫ x, (kinetic S.mass ψ x + S.potential x * ψ x ^ 2)

noncomputable def Particles.groundEnergy {N : ℕ} (S : Particles N) : ℝ :=
  sInf (S.energy '' {ψ | S.IsState ψ})

/-- The Pauli principle for electrons, of which the first `up` have spin up and the rest spin down. -/
def Pauli {N : ℕ} (up : ℕ) (ψ : (Fin N → Space) → ℝ) : Prop :=
  ∀ i j : Fin N, i ≠ j → (i.val < up ↔ j.val < up) → ∀ x, ψ (x ∘ Equiv.swap i j) = -ψ x

/-- The Coulomb energy of electrons at `x`, among nuclei given as (charge, position). -/
noncomputable def coulomb {N : ℕ} (nuclei : List (ℝ × Space)) (x : Fin N → Space) : ℝ :=
  ∑ i, ((∑ j ∈ Finset.Iio i, 1 / ‖x i - x j‖) - (nuclei.map fun n => n.1 / ‖x i - n.2‖).sum)

/-- The Coulomb repulsion of the nuclei, with each pair counted once. -/
noncomputable def nuclearRepulsion : List (ℝ × Space) → ℝ
  | [] => 0
  | n :: rest => (rest.map fun m => n.1 * m.1 / ‖n.2 - m.2‖).sum + nuclearRepulsion rest

/-- `N` electrons, `up` of them with spin up, among fixed nuclei. -/
noncomputable def molecule (N up : ℕ) (nuclei : List (ℝ × Space)) : Particles N where
  mass _ := 1
  potential x := coulomb nuclei x + nuclearRepulsion nuclei
  Allowed := Pauli up

/-- The same particles, with a further condition on their wave function. -/
def Particles.restrict {N : ℕ} (S : Particles N) (P : ((Fin N → Space) → ℝ) → Prop) : Particles N :=
  { S with Allowed := fun ψ => S.Allowed ψ ∧ P ψ }

/-- The same particles, with `V` added to their potential energy. -/
def Particles.perturb {N : ℕ} (S : Particles N) (V : (Fin N → Space) → ℝ) : Particles N :=
  { S with potential := fun x => S.potential x + V x }

/-- The energy levels, by the min-max principle. They are counted from 0, with multiplicity. -/
noncomputable def Particles.level {N : ℕ} (S : Particles N) (k : ℕ) : ℝ :=
  sInf {E | ∃ ψ : Fin (k + 1) → (Fin N → Space) → ℝ, ∀ c : Fin (k + 1) → ℝ, ∑ a, c a ^ 2 = 1 →
    S.IsState (∑ a, c a • ψ a) ∧ S.energy (∑ a, c a • ψ a) ≤ E}

noncomputable def mean {N : ℕ} (f ψ : (Fin N → Space) → ℝ) : ℝ :=
  ∫ x, f x * ψ x ^ 2

/-- The value of `A` in the ground state, or its least value if there are several: the lower limit of
`A ψ` as the energy of `ψ` tends to the lowest. -/
noncomputable def Particles.groundValue {N : ℕ} (S : Particles N) (A : ((Fin N → Space) → ℝ) → ℝ) : ℝ :=
  sSup {a | ∃ ε > 0, ∀ ψ, S.IsState ψ → S.energy ψ ≤ S.groundEnergy + ε → a ≤ A ψ}

noncomputable def geometryA : List (ℝ × Space) :=
  [(3, !₂[0, 0, 3.789]), (7, !₂[0, 0, 0.453]), (4, !₂[0, 0, -2.402]),
   (1, !₂[0, 0, -4.929])]

noncomputable def geometryB : List (ℝ × Space) :=
  [(3, !₂[-2.988, -0.993, 0]), (7, !₂[-0.025, 0.618, 0]), (4, !₂[2.278, -0.973, 0]),
   (1, !₂[0.03, 2.548, 0])]

noncomputable def quantity : ℝ :=
  (molecule 15 8 geometryA).groundEnergy
    - (molecule 15 8 geometryB).groundEnergy

def Claim (bound : ℝ) : Prop :=
  bound ≤ quantity
```

## Numerical facts

These assertions were checked in ball arithmetic. The proof assumes them, as the proposition `Facts` about exact real numbers, with their definitions in the namespace `Numerics`. A body of `...` stands for an array in the certificate.

```python
# Left out here: 62 repetitive lines, which define qm_gauss_derivative, qm_gauss_coefficient, qm_boys_down, qm_hermite_coulomb, qm_expansion, qm_product, qm_overlap, qm_slopes, qm_triple.

def PA(a:Nat,j:Nat)->Real: ...
def BA(a:Nat,j:Nat)->Real: ...
def CA(a:Nat,j:Nat)->Real: ...
def nA(a:Nat)->Nat: ...
def TA(a:Nat)->Real: ...
def ZA(a:Nat)->Real: return real(3) if a==0 else real(7) if a==1 else real(4) if a==2 else real(1)
@table(4,3)
def XA(a:Nat,k:Nat)->Real: return (real(0) if k==0 else real( 0) if k==1 else real( 3.789)) if a==0 else (real(0) if k==0 else real( 0) if k==1 else real( 0.453)) if a==1 else (real(0) if k==0 else real( 0) if k==1 else real( -2.402)) if a==2 else (real(0) if k==0 else real( 0) if k==1 else real( -4.929))
vnA=sum(ZA(a)*ZA(b)/sqrt(sum((XA(a,k)-XA(b,k))**2 for k in range(3))) for a in range(4) for b in range(a))
def soA(m:Real,r:Real)->Real: return 2*m/sqrt(pi)*boys(0,m**2*r**2)
def blA(a:Nat,j:Nat)->Real: return -(PA(a,8)/(real(j)+1))**2/2
def nrA(x:Real,y:Real,z:Real)->Real: return sqrt(x**2+y**2+z**2)
@table(4,4)
def dkA(a:Nat,b:Nat)->Real: return nrA(PA(b,3)-PA(a,3),PA(b,4)-PA(a,4),PA(b,5)-PA(a,5))
def liA(a:Nat,x:Real,y:Real,z:Real)->Real: return PA(a,3)*x+PA(a,4)*y+PA(a,5)*z+PA(a,6)
def coA(a:Nat,x:Real,y:Real,z:Real)->Real: return ((PA(a,3)-x)**2+(PA(a,4)-y)**2+(PA(a,5)-z)**2)/8-blA(a,nA(a))
def loA(a:Nat,x:Real,y:Real,z:Real,d:Real)->Real: return 1/sum(exp(liA(b,x,y,z)-liA(a,x,y,z)+dkA(a,b)*d) for b in range(4))
def raA(a:Nat,x:Real,y:Real,z:Real)->Real: return nrA(x-XA(a,0),y-XA(a,1),z-XA(a,2))
def teA(a:Nat,l:Real,r:Real,d:Real)->Real:
    t=l*PA(a,8)-ZA(a)
    return (t/(r+d) if 0<t else t/(r-d))+PA(a,9)*soA(1/sqrt(TA(0)+PA(a,10)),r+d)
def cellA(x:Real,y:Real,z:Real,d:Real)->Nat:
    @table(4)
    def l(a:Nat)->Real: return loA(a,x,y,z,d)
    u=sum(l(a)*PA(a,3) for a in range(4))
    v=sum(l(a)*PA(a,4) for a in range(4))
    w=sum(l(a)*PA(a,5) for a in range(4))
    @table(4)
    def c(a:Nat)->Real: return coA(a,u,v,w)
    M=max(max(c(0),c(1)),max(c(2),c(3)))
    return 0 if sum((0 if 0<l(a)*PA(a,8)-ZA(a) or d<raA(a,x,y,z) else 1) for a in range(4))==0 and TA(1)+M<=sum(teA(a,l(a),raA(a,x,y,z),d)+l(a)*(M-c(a)) for a in range(4)) else 1
def treeA(n:Nat,x:Real,y:Real,z:Real,h:Real)->Nat:
    return 1 if n==0 else 0 if cellA(x,y,z,1.733*h)==0 else sum(treeA(n-1,x+(real(i)-0.5)*h,y+(real(j)-0.5)*h,z+(real(k)-0.5)*h,h/2) for i in range(2) for j in range(2) for k in range(2))
def ovA(p:Nat,q:Nat,k:Nat)->Real: return qm_overlap(BA(p,3),BA(p,k),0,BA(q,3),BA(q,k),0)
@table(45,45)
def SA(p:Nat,q:Nat)->Real: return prod(ovA(p,q,k) for k in range(3))
@table(45,45,3)
def prA(p:Nat,q:Nat,k:Nat)->Real: return qm_product(BA(p,3),BA(p,k),0,BA(q,3),BA(q,k),0,0)
@table(45,45,3)
def pcA(p:Nat,q:Nat,k:Nat)->Real: return (BA(p,3)*BA(p,k)+BA(q,3)*BA(q,k))/(BA(p,3)+BA(q,3))
def kiA(p:Nat,q:Nat,k:Nat)->Real: return prod((qm_slopes(BA(p,3),BA(p,j),0,BA(q,3),BA(q,j),0) if j==k else ovA(p,q,j)) for j in range(3))
def atA(p:Nat,q:Nat,c:Nat)->Real:
    a=BA(p,3)+BA(q,3)
    return 2*pi/a*(prA(p,q,0)*(prA(p,q,1)*(prA(p,q,2)*boys(0,a*sum((pcA(p,q,k)-XA(c,k))**2 for k in range(3))))))
def erA(p:Nat,q:Nat,r:Nat,s:Nat)->Real:
    a=BA(p,3)+BA(q,3)
    b=BA(r,3)+BA(s,3)
    return 2*pi**2*sqrt(pi/(a+b))/(a*b)*(prA(p,q,0)*(prA(p,q,1)*(prA(p,q,2)*(prA(r,s,0)*(prA(r,s,1)*(prA(r,s,2)*boys(0,a*b/(a+b)*sum((pcA(p,q,k)-pcA(r,s,k))**2 for k in range(3)))))))))
def CaA(i:Nat,p:Nat)->Real: return CA(i+0,p)
@table(8,8)
def WaA(i:Nat,j:Nat)->Real: return sum(CaA(j,p)*sum(SA(p,q)*CaA(i,q) for q in range(45)) for p in range(45))-sum(WaA(k,j)*WaA(k,i)/WaA(k,k) for k in range(i))
@table(8,45)
def UaA(i:Nat,p:Nat)->Real: return (CaA(i,p)-sum(WaA(k,i)/sqrt(WaA(k,k))*UaA(k,p) for k in range(i)))/sqrt(WaA(i,i))
@table(45,45)
def DaA(p:Nat,q:Nat)->Real: return sum(UaA(i,p)*UaA(i,q) for i in range(8))
def CbA(i:Nat,p:Nat)->Real: return CA(i+8,p)
@table(7,7)
def WbA(i:Nat,j:Nat)->Real: return sum(CbA(j,p)*sum(SA(p,q)*CbA(i,q) for q in range(45)) for p in range(45))-sum(WbA(k,j)*WbA(k,i)/WbA(k,k) for k in range(i))
@table(7,45)
def UbA(i:Nat,p:Nat)->Real: return (CbA(i,p)-sum(WbA(k,i)/sqrt(WbA(k,k))*UbA(k,p) for k in range(i)))/sqrt(WbA(i,i))
@table(45,45)
def DbA(p:Nat,q:Nat)->Real: return sum(UbA(i,p)*UbA(i,q) for i in range(7))

def weA(a:Nat,j:Nat)->Real: return abs(blA(a,nA(a))-blA(a,j))
costA=sum(weA(a,j+l) for a in range(4) for l in range(nA(a)) for k in range(2*l+1) for j in range(nA(a)-l))
JA=sum(PA(a,9)*soA(1/sqrt(PA(a,10)+PA(b,10)),0 if a==b else raA(b,XA(a,0),XA(a,1),XA(a,2)))*PA(b,9) for a in range(4) for b in range(4))
assert all(0<BA(p,3) for p in range(45))
assert all(0<WaA(i,i) for i in range(8))
assert all(0<WbA(i,i) for i in range(7))
assert vnA+sum((DaA(p,q)+DbA(p,q))*(sum(kiA(p,q,k)/2 for k in range(3))-sum(ZA(a)*atA(p,q,a) for a in range(4))) for p in range(45) for q in range(45))+sum(((DaA(p,q)+DbA(p,q))*(DaA(r,s)+DbA(r,s))-DaA(p,s)*DaA(q,r)-DbA(p,s)*DbA(q,r))*erA(p,q,r,s) for p in range(45) for q in range(45) for r in range(45) for s in range(45))/2<-76.928
assert 0<TA(0)
assert all(0<PA(a,8) and 0<PA(a,9) and 0<PA(a,10) and 0<ZA(a) and TA(1)+0.04<=-coA(a,0,0,0) and ZA(a)<8 and all(abs(XA(a,k))<10 for k in range(3)) for a in range(4))
assert all(treeA(30,1024*real(i%2)-512,1024*real(i//2%2)-512,1024*real(i//4)-512,512)==0 for i in range(8))
assert -141.225<=15*(TA(1)-1/sqrt(2*pi*TA(0)))-2*costA-JA/2+vnA

def PB(a:Nat,j:Nat)->Real: ...
def BB(a:Nat,j:Nat)->Real: ...
def CB(a:Nat,j:Nat)->Real: ...
def nB(a:Nat)->Nat: ...
def TB(a:Nat)->Real: ...
def ZB(a:Nat)->Real: return real(3) if a==0 else real(7) if a==1 else real(4) if a==2 else real(1)
@table(4,3)
def XB(a:Nat,k:Nat)->Real: return (real(-2.988) if k==0 else real( -0.993) if k==1 else real( 0)) if a==0 else (real(-0.025) if k==0 else real( 0.618) if k==1 else real( 0)) if a==1 else (real(2.278) if k==0 else real( -0.973) if k==1 else real( 0)) if a==2 else (real(0.03) if k==0 else real( 2.548) if k==1 else real( 0))
vnB=sum(ZB(a)*ZB(b)/sqrt(sum((XB(a,k)-XB(b,k))**2 for k in range(3))) for a in range(4) for b in range(a))
def soB(m:Real,r:Real)->Real: return 2*m/sqrt(pi)*boys(0,m**2*r**2)
def blB(a:Nat,j:Nat)->Real: return -(PB(a,8)/(real(j)+1))**2/2
def nrB(x:Real,y:Real,z:Real)->Real: return sqrt(x**2+y**2+z**2)
@table(4,4)
def dkB(a:Nat,b:Nat)->Real: return nrB(PB(b,3)-PB(a,3),PB(b,4)-PB(a,4),PB(b,5)-PB(a,5))
def liB(a:Nat,x:Real,y:Real,z:Real)->Real: return PB(a,3)*x+PB(a,4)*y+PB(a,5)*z+PB(a,6)
def coB(a:Nat,x:Real,y:Real,z:Real)->Real: return ((PB(a,3)-x)**2+(PB(a,4)-y)**2+(PB(a,5)-z)**2)/8-blB(a,nB(a))
def loB(a:Nat,x:Real,y:Real,z:Real,d:Real)->Real: return 1/sum(exp(liB(b,x,y,z)-liB(a,x,y,z)+dkB(a,b)*d) for b in range(4))
def raB(a:Nat,x:Real,y:Real,z:Real)->Real: return nrB(x-XB(a,0),y-XB(a,1),z-XB(a,2))
def teB(a:Nat,l:Real,r:Real,d:Real)->Real:
    t=l*PB(a,8)-ZB(a)
    return (t/(r+d) if 0<t else t/(r-d))+PB(a,9)*soB(1/sqrt(TB(0)+PB(a,10)),r+d)
def cellB(x:Real,y:Real,z:Real,d:Real)->Nat:
    @table(4)
    def l(a:Nat)->Real: return loB(a,x,y,z,d)
    u=sum(l(a)*PB(a,3) for a in range(4))
    v=sum(l(a)*PB(a,4) for a in range(4))
    w=sum(l(a)*PB(a,5) for a in range(4))
    @table(4)
    def c(a:Nat)->Real: return coB(a,u,v,w)
    M=max(max(c(0),c(1)),max(c(2),c(3)))
    return 0 if sum((0 if 0<l(a)*PB(a,8)-ZB(a) or d<raB(a,x,y,z) else 1) for a in range(4))==0 and TB(1)+M<=sum(teB(a,l(a),raB(a,x,y,z),d)+l(a)*(M-c(a)) for a in range(4)) else 1
def treeB(n:Nat,x:Real,y:Real,z:Real,h:Real)->Nat:
    return 1 if n==0 else 0 if cellB(x,y,z,1.733*h)==0 else sum(treeB(n-1,x+(real(i)-0.5)*h,y+(real(j)-0.5)*h,z+(real(k)-0.5)*h,h/2) for i in range(2) for j in range(2) for k in range(2))
def ovB(p:Nat,q:Nat,k:Nat)->Real: return qm_overlap(BB(p,3),BB(p,k),0,BB(q,3),BB(q,k),0)
@table(45,45)
def SB(p:Nat,q:Nat)->Real: return prod(ovB(p,q,k) for k in range(3))
@table(45,45,3)
def prB(p:Nat,q:Nat,k:Nat)->Real: return qm_product(BB(p,3),BB(p,k),0,BB(q,3),BB(q,k),0,0)
@table(45,45,3)
def pcB(p:Nat,q:Nat,k:Nat)->Real: return (BB(p,3)*BB(p,k)+BB(q,3)*BB(q,k))/(BB(p,3)+BB(q,3))
def kiB(p:Nat,q:Nat,k:Nat)->Real: return prod((qm_slopes(BB(p,3),BB(p,j),0,BB(q,3),BB(q,j),0) if j==k else ovB(p,q,j)) for j in range(3))
def atB(p:Nat,q:Nat,c:Nat)->Real:
    a=BB(p,3)+BB(q,3)
    return 2*pi/a*(prB(p,q,0)*(prB(p,q,1)*(prB(p,q,2)*boys(0,a*sum((pcB(p,q,k)-XB(c,k))**2 for k in range(3))))))
def erB(p:Nat,q:Nat,r:Nat,s:Nat)->Real:
    a=BB(p,3)+BB(q,3)
    b=BB(r,3)+BB(s,3)
    return 2*pi**2*sqrt(pi/(a+b))/(a*b)*(prB(p,q,0)*(prB(p,q,1)*(prB(p,q,2)*(prB(r,s,0)*(prB(r,s,1)*(prB(r,s,2)*boys(0,a*b/(a+b)*sum((pcB(p,q,k)-pcB(r,s,k))**2 for k in range(3)))))))))
def CaB(i:Nat,p:Nat)->Real: return CB(i+0,p)
@table(8,8)
def WaB(i:Nat,j:Nat)->Real: return sum(CaB(j,p)*sum(SB(p,q)*CaB(i,q) for q in range(45)) for p in range(45))-sum(WaB(k,j)*WaB(k,i)/WaB(k,k) for k in range(i))
@table(8,45)
def UaB(i:Nat,p:Nat)->Real: return (CaB(i,p)-sum(WaB(k,i)/sqrt(WaB(k,k))*UaB(k,p) for k in range(i)))/sqrt(WaB(i,i))
@table(45,45)
def DaB(p:Nat,q:Nat)->Real: return sum(UaB(i,p)*UaB(i,q) for i in range(8))
def CbB(i:Nat,p:Nat)->Real: return CB(i+8,p)
@table(7,7)
def WbB(i:Nat,j:Nat)->Real: return sum(CbB(j,p)*sum(SB(p,q)*CbB(i,q) for q in range(45)) for p in range(45))-sum(WbB(k,j)*WbB(k,i)/WbB(k,k) for k in range(i))
@table(7,45)
def UbB(i:Nat,p:Nat)->Real: return (CbB(i,p)-sum(WbB(k,i)/sqrt(WbB(k,k))*UbB(k,p) for k in range(i)))/sqrt(WbB(i,i))
@table(45,45)
def DbB(p:Nat,q:Nat)->Real: return sum(UbB(i,p)*UbB(i,q) for i in range(7))

def weB(a:Nat,j:Nat)->Real: return abs(blB(a,nB(a))-blB(a,j))
costB=sum(weB(a,j+l) for a in range(4) for l in range(nB(a)) for k in range(2*l+1) for j in range(nB(a)-l))
JB=sum(PB(a,9)*soB(1/sqrt(PB(a,10)+PB(b,10)),0 if a==b else raB(b,XB(a,0),XB(a,1),XB(a,2)))*PB(b,9) for a in range(4) for b in range(4))
assert all(0<BB(p,3) for p in range(45))
assert all(0<WaB(i,i) for i in range(8))
assert all(0<WbB(i,i) for i in range(7))
assert vnB+sum((DaB(p,q)+DbB(p,q))*(sum(kiB(p,q,k)/2 for k in range(3))-sum(ZB(a)*atB(p,q,a) for a in range(4))) for p in range(45) for q in range(45))+sum(((DaB(p,q)+DbB(p,q))*(DaB(r,s)+DbB(r,s))-DaB(p,s)*DaB(q,r)-DbB(p,s)*DbB(q,r))*erB(p,q,r,s) for p in range(45) for q in range(45) for r in range(45) for s in range(45))/2<-76.933
assert 0<TB(0)
assert all(0<PB(a,8) and 0<PB(a,9) and 0<PB(a,10) and 0<ZB(a) and TB(1)+0.04<=-coB(a,0,0,0) and ZB(a)<8 and all(abs(XB(a,k))<10 for k in range(3)) for a in range(4))
assert all(treeB(30,1024*real(i%2)-512,1024*real(i//2%2)-512,1024*real(i//4)-512,512)==0 for i in range(8))
assert -140.889<=15*(TB(1)-1/sqrt(2*pi*TB(0)))-2*costB-JB/2+vnB
```

The certificate's arrays, by value or by size: PA: 4 × 11; nA = [1, 2, 1, 0]; TA = [0.9412077904851458, -3.126357355947897]; BA: 45 × 4; CA: 15 × 45; PB: 4 × 11; nB = [1, 2, 1, 0]; TB = [0.9905982430195461, -3.140139726202297]; BB: 45 × 4; CB: 15 × 45.

## Proof

Comments that start with `-->` or `/->` are Lean's own output: what is new in the first goal and its hypotheses before the next tactic, apart from very long entries. In them, … is a subterm that hasn't changed since that goal or hypothesis was last shown.

```lean
-- Left out here: 1281 repetitive declarations (Config, unit, unitOf, …, Facts).
section
namespace GA
open QM Numerics Finset
noncomputable section
def R (a:ℕ):Space := !₂[XA a 0,XA a 1,XA a 2]
lemma geo : geometryA=nucleiOf 4 ZA XA := rfl
lemma vn : nuclearRepulsion geometryA=vnA := by rw [geo,nuclearRepulsion_nucleiOf];/-> ⊢ ∑ a ∈ range 4, ∑ b ∈ range a, ZA a * ZA b / √(∑ k ∈ range 3, (XA a k - XA b k) ^ 2) = vnA -/ rfl
def bas (p:ℕ) := gto (BA p 3) (.toLp 2 fun k=>BA p k) (fun _=>0)
lemma upper (F:MA.Facts) : (molecule 15 8 geometryA).groundEnergy< -76.928 := by
 obtain ⟨b,wa,wb,E,-⟩:=F
 --> b : ∀ p < 45, 0 < BA p 3;  wa : ∀ i < 8, 0 < WaA i i;  wb : ∀ i < 7, 0 < WbA i i
 --> E : vnA + ∑ p ∈ range 45, ∑ q ∈ range 45, (DaA p q + DbA p q) * (∑ k ∈ range 3, kiA p q k / 2 - ∑ a ∈ range 4, ZA a * atA p q a) + (∑ p ∈ range 45, ∑ q ∈ range 45, ∑ r ∈ range 45, ∑ s ∈ range 45, ((DaA p q + DbA p q) * (DaA r s + DbA r s) - DaA p s * DaA q r - DbA p s * DbA q r) * erA p q r s) / 2 < -76.928
 have t:∀p<45,Trial (bas p):=fun p hp=>by have:=b p hp;unfold bas;/-> p : ℕ;  hp : p < 45;  this : 0 < BA p 3  ⊢ Trial (gto (BA p 3) (WithLp.toLp 2 fun k => BA p ↑k) fun x => 0) -/ fun_prop (disch:=assumption)
 have ab:=fun p hp q hq=>add_pos (b p hp) (b q hq)
 --> ab : ∀ p < 45, ∀ q < 45, 0 < BA p 3 + BA q 3
 have s:∀p<45,∀q<45,∫y,bas p y*bas q y=SA p q:=by
  intro p hp q hq
  --> p : ℕ;  hp : p < 45;  q : ℕ;  hq : q < 45
  simp only [bas,gto_overlap (ab p hp q hq),SA,Finset.prod_range,ovA]
 have A:=orbitals_of_gramSchmidt (n:=8) t SA CaA WaA (U:=UaA) s (by intros;rw [WaA];try simp only [Finset.sum_range,Finset.sum_attach]) (by intros;rw [UaA];try simp only [Finset.sum_range]) wa
 --> A : Orbitals 8 (combine 45 bas UaA)
 have B:=orbitals_of_gramSchmidt (n:=7) t SA CbA WbA (U:=UbA) s (by intros;rw [WbA];try simp only [Finset.sum_range,Finset.sum_attach]) (by intros;rw [UbA];try simp only [Finset.sum_range]) wb
 --> B : Orbitals 7 (combine 45 bas UbA)
 obtain ⟨o1,o2,o3⟩:=occupy_spec (N:=15) A B rfl
 --> o1 : Trial (occupy 15 8 (combine 45 bas UaA) (combine 45 bas UbA))
 --> o2 : Pauli 8 (occupy 15 8 (combine 45 bas UaA) (combine 45 bas UbA))
 --> o3 : ∫ (x : Config 15), occupy 15 8 (combine 45 bas UaA) (combine 45 bas UbA) x ^ 2 = 1
 apply (regular_molecule _ _ _).groundEnergy_lt ((smoothable_pauli 8).admits o1 o2)
 --> ⊢ (molecule 15 8 geometryA).energy (occupy 15 8 (combine 45 bas UaA) (combine 45 bas UbA)) < -76.928 * ∫ (x : Config 15), occupy 15 8 (combine 45 bas UaA) (combine 45 bas UbA) x ^ 2
 rw [o3,mul_one,←form_self,(elements_molecule 15 8 geometryA).density (P:=DaA) (Q:=DbA) t A B rfl (fun _ _=>rfl) (fun _ _=>rfl),vn]
 --> ⊢ vnA + ∑ p ∈ range 45, ∑ q ∈ range 45, (DaA p q + DbA p q) * form₁ (fun y => -(List.map (fun n => n.1 / ‖y - n.2‖) geometryA).sum) (bas p) (bas q) + (∑ p ∈ range 45, ∑ q ∈ range 45, ∑ r ∈ range 45, ∑ s ∈ range 45, ((DaA p q + DbA p q) * (DaA r s + DbA r s) - DaA p s * DaA q r - DbA p s * DbA q r) * ∫ (y : Space) (z : Space), (bas p * bas q) y * (bas r * bas s) z / ‖y - z‖) / 2 < -76.928
 refine lt_of_eq_of_lt (congrArg₂ (fun a b:ℝ=>vnA+a+b/2) ?_ ?_) E
 --> ⊢ … = ∑ p ∈ range 45, ∑ q ∈ range 45, (DaA p q + DbA p q) * (∑ k ∈ range 3, kiA p q k / 2 - ∑ a ∈ range 4, ZA a * atA p q a)
 all_goals refine sum_congr rfl fun p hp=>sum_congr rfl fun q hq=>?_
 --> p : ℕ;  hp : p ∈ range 45;  q : ℕ;  hq : q ∈ range 45
 --> ⊢ (DaA p q + DbA p q) * form₁ (fun y => -(List.map (fun n => n.1 / ‖y - n.2‖) geometryA).sum) (bas p) (bas q) = (DaA p q + DbA p q) * (∑ k ∈ range 3, kiA p q k / 2 - ∑ a ∈ range 4, ZA a * atA p q a)
 all_goals rw [mem_range] at hp hq;have h:=ab p hp q hq
 --> hp : p < 45;  hq : q < 45;  h : 0 < BA p 3 + BA q 3
 · have tp:=t p hp
   --> tp : Trial (bas p)
   have tq:=t q hq
   --> tq : Trial (bas q)
   congr 1
   --> ⊢ … = ∑ k ∈ range 3, kiA p q k / 2 - ∑ a ∈ range 4, ZA a * atA p q a
   simp only [geo,sum_nucleiOf]
   --> ⊢ form₁ (fun y => -∑ x ∈ range 4, ZA x / ‖y - !₂[XA x 0, XA x 1, XA x 2]‖) (bas p) (bas q) = …
   rw [form₁_eq (by fun_prop) tp tq,sub_eq_add_neg]
   --> ⊢ ∑ k, (∫ (x : Space), pd (unit k) (bas p) x * pd (unit k) (bas q) x) / 2 + ∫ (x : Space), (-∑ x_1 ∈ range 4, ZA x_1 / ‖x - !₂[XA x_1 0, XA x_1 1, XA x_1 2]‖) * (bas p x * bas q x) = ∑ k ∈ range 3, kiA p q k / 2 + -∑ a ∈ range 4, ZA a * atA p q a
   refine congrArg₂ _ ?_ ?_
   --> ⊢ ∑ k, (∫ (x : Space), pd (unit k) (bas p) x * pd (unit k) (bas q) x) / 2 = ∑ k ∈ range 3, kiA p q k / 2
   · simp only [bas,gto_slopes h,kiA,ovA,Finset.sum_range,Finset.prod_range,Fin.val_inj]
   --> ⊢ … = -∑ a ∈ range 4, ZA a * atA p q a
   simp only [neg_mul,integral_neg,sum_mul]
   --> ⊢ -∫ (a : Space), ∑ i ∈ range 4, ZA i / ‖a - !₂[XA i 0, XA i 1, XA i 2]‖ * (bas p a * bas q a) = -∑ a ∈ range 4, ZA a * atA p q a
   rw [integral_finsetSum _ (by intros;/-> a✝ : i✝ ∈ range 4  ⊢ Integrable (fun a => ZA i✝ / ‖a - !₂[XA i✝ 0, XA i✝ 1, XA i✝ 2]‖ * (bas p a * bas q a)) volume -/ fun_prop)]
   --> ⊢ -∑ i ∈ range 4, ∫ (a : Space), … = -∑ a ∈ range 4, ZA a * atA p q a
   refine congrArg _ (sum_congr rfl fun a _=>?_)
   --> a : ℕ;  x✝ : a ∈ range 4
   --> ⊢ ∫ (a_1 : Space), ZA a / ‖a_1 - !₂[XA a 0, XA a 1, XA a 2]‖ * (bas p a_1 * bas q a_1) = ZA a * atA p q a
   have:∫x,1/‖x-R a‖*(bas p x*bas q x)=atA p q a:=by
    unfold bas;rw [gto_coulomb h]
    --> ⊢ (2 * Real.pi / (BA p 3 + BA q 3) * hermiteSum (BA p 3) (WithLp.toLp 2 fun k => BA p ↑k) (fun x => 0) (BA q 3) (WithLp.toLp 2 fun k => BA q ↑k) (fun x => 0) fun t => hermiteCoulomb 0 (BA p 3 + BA q 3) t (productCentre (BA p 3) (WithLp.toLp 2 fun k => BA p ↑k) (BA q 3) (WithLp.toLp 2 fun k => BA q ↑k) - R a)) = atA p q a
    simp [hermiteSum,hermiteCoulomb_zero,atA,prA,pcA,productCentre,sum_range_succ,R]
   rw [←this,←integral_const_mul];congr 1;ext x;unfold R;/-> x : Space  ⊢ ZA a / ‖x - !₂[XA a 0, XA a 1, XA a 2]‖ * (bas p x * bas q x) = ZA a * (1 / ‖x - !₂[XA a 0, XA a 1, XA a 2]‖ * (bas p x * bas q x)) -/ ring
 --> hp : p < 45;  hq : q < 45;  h : 0 < BA p 3 + BA q 3
 --> ⊢ ∑ r ∈ range 45, ∑ s ∈ range 45, ((DaA p q + DbA p q) * (DaA r s + DbA r s) - DaA p s * DaA q r - DbA p s * DbA q r) * ∫ (y : Space) (z : Space), (bas p * bas q) y * (bas r * bas s) z / ‖y - z‖ = ∑ r ∈ range 45, ∑ s ∈ range 45, ((DaA p q + DbA p q) * (DaA r s + DbA r s) - DaA p s * DaA q r - DbA p s * DbA q r) * erA p q r s
 · refine sum_congr rfl fun r hr=>sum_congr rfl fun s hs=>congrArg _ ?_
   --> r : ℕ;  hr : r ∈ range 45;  s : ℕ;  hs : s ∈ range 45
   --> ⊢ ∫ (y : Space) (z : Space), (bas p * bas q) y * (bas r * bas s) z / ‖y - z‖ = erA p q r s
   simp only [Pi.mul_apply,bas]
   --> ⊢ ∫ (y : Space) (z : Space), gto (BA p 3) (WithLp.toLp 2 fun k => BA p ↑k) (fun x => 0) y * gto (BA q 3) (WithLp.toLp 2 fun k => BA q ↑k) (fun x => 0) y * (gto (BA r 3) (WithLp.toLp 2 fun k => BA r ↑k) (fun x => 0) z * gto (BA s 3) (WithLp.toLp 2 fun k => BA s ↑k) (fun x => 0) z) / ‖y - z‖ = erA p q r s
   rw [gto_repulsion h (ab r (mem_range.1 hr) s (mem_range.1 hs))]
   simp [hermiteSum,hermiteCoulomb_zero,erA,prA,pcA,productCentre,sum_range_succ]
def l (a:ℕ) (x:Space) := liA a (x 0) (x 1) (x 2)
def S (x:Space) := ∑a∈range 4,Real.exp (l a x)
lemma Sp (x):0<S x := sum_pos (fun _ _=>Real.exp_pos _) (by simp)
def ch (a x) := Real.exp ((l a x-Real.log (S x))/2)
lemma ch2 (a x):ch a x^2=Real.exp (l a x)/S x := by
 rw [ch,sq,←Real.exp_add,add_halves,Real.exp_sub,Real.exp_log (Sp x)]
lemma one (x):∑a∈range 4,ch a x^2=1 := by
 simp only [ch2,←sum_div];/-> ⊢ (∑ i ∈ range 4, Real.exp (l i x)) / S x = 1 -/ exact div_self (Sp x).ne'
lemma sm (a):ContDiff ℝ (⊤:ℕ∞) (ch a) := by
 have:ContDiff ℝ (⊤:ℕ∞) fun x=>Real.log (S x):=ContDiff.log (by unfold S l liA;fun_prop) fun x=>(Sp x).ne'
 exact ((ContDiff.sub (by unfold l liA;fun_prop) this).div_const 2).exp
lemma der (x:Space) (k:Fin 3):∃m,∀a,pd (unit k) (ch a) x=ch a x*((PA a (k+3)-m)/2) := by
 have d:DifferentiableAt ℝ (fun t:ℝ=>Real.log (S (x+t•unit k))) 0:=DifferentiableAt.log (by unfold S l liA;fun_prop) (Sp _).ne'
 refine ⟨deriv (fun t:ℝ=>Real.log (S (x+t•unit k))) 0,fun a=>pd_of_line ((sm a).differentiable (by simp) x) ?_⟩
 --> a : ℕ
 --> ⊢ HasDerivAt (fun t => ch a (x + t • unit k)) (ch a x * ((PA a (↑k + 3) - deriv (fun t => Real.log (S (x + t • unit k))) 0) / 2)) 0
 have e (t:ℝ):l a (x+t•unit k)=l a x+t*PA a (k+3):=by fin_cases k <;> simp [l,liA,QM.unit] <;> ring
 simpa [ch,e] using (((((hasDerivAt_id (0:ℝ)).mul_const (PA a (k+3))).const_add (l a x)).sub d.hasDerivAt).div_const 2).exp
lemma loc {u:Space→ℝ} (hu:Test u) (x:Space) (k:Fin 3) (m:ℝ):∑a∈range 4,pd (unit k) (fun y=>ch a y*u y) x^2≤pd (unit k) u x^2+(∑a∈range 4,ch a x^2*(PA a (k+3)-m)^2/4)*u x^2 := by
 have d (a):DifferentiableAt ℝ (ch a) x:=(sm a).differentiable (by simp) x
 rw [ims _ (fun a _=>d a) one (hu.smooth.differentiable (by simp) x)]
 --> ⊢ pd (unit k) u x ^ 2 + (∑ a ∈ range 4, pd (unit k) (ch a) x ^ 2) * u x ^ 2 ≤ …
 refine add_le_add le_rfl (mul_le_mul_of_nonneg_right ?_ (sq_nonneg _))
 --> ⊢ ∑ a ∈ range 4, pd (unit k) (ch a) x ^ 2 ≤ ∑ a ∈ range 4, ch a x ^ 2 * (PA a (↑k + 3) - m) ^ 2 / 4
 obtain ⟨n,h⟩:=der x k
 --> n : ℝ;  h : ∀ (a : ℕ), pd (unit k) (ch a) x = ch a x * ((PA a (↑k + 3) - n) / 2)
 have z:pd (unit k) (fun y=>∑a∈range 4,ch a y*ch a y) x=0:=by simp [←sq,one,pd]
 simp (disch:=fun_prop) only [pd_sum,pd_mul] at z
 --> z : ∑ x_1 ∈ range 4, (pd (unit k) (ch x_1) x * ch x_1 x + ch x_1 x * pd (unit k) (ch x_1) x) = 0
 have o:=one x
 --> o : ∑ a ∈ range 4, ch a x ^ 2 = 1
 simp only [h,sum_range_succ,sum_range_zero] at z o ⊢
 --> z : 0 + (ch 0 x * ((PA 0 (↑k + 3) - n) / 2) * ch 0 x + ch 0 x * (ch 0 x * ((PA 0 (↑k + 3) - n) / 2))) + (ch 1 x * ((PA 1 (↑k + 3) - n) / 2) * ch 1 x + ch 1 x * (ch 1 x * ((PA 1 (↑k + 3) - n) / 2))) + (ch 2 x * ((PA 2 (↑k + 3) - n) / 2) * ch 2 x + ch 2 x * (ch 2 x * ((PA 2 (↑k + 3) - n) / 2))) + (ch 3 x * ((PA 3 (↑k + 3) - n) / 2) * ch 3 x + ch 3 x * (ch 3 x * ((PA 3 (↑k + 3) - n) / 2))) = 0
 --> o : 0 + ch 0 x ^ 2 + ch 1 x ^ 2 + ch 2 x ^ 2 + ch 3 x ^ 2 = 1
 --> ⊢ 0 + (ch 0 x * ((PA 0 (↑k + 3) - n) / 2)) ^ 2 + (ch 1 x * ((PA 1 (↑k + 3) - n) / 2)) ^ 2 + (ch 2 x * ((PA 2 (↑k + 3) - n) / 2)) ^ 2 + (ch 3 x * ((PA 3 (↑k + 3) - n) / 2)) ^ 2 ≤ 0 + ch 0 x ^ 2 * (PA 0 (↑k + 3) - m) ^ 2 / 4 + ch 1 x ^ 2 * (PA 1 (↑k + 3) - m) ^ 2 / 4 + ch 2 x ^ 2 * (PA 2 (↑k + 3) - m) ^ 2 / 4 + ch 3 x ^ 2 * (PA 3 (↑k + 3) - m) ^ 2 / 4
 linear_combination (m-n)/2*z-(m-n)^2/4*o+(1/4)*sq_nonneg (m-n)
def sc (a:ℕ) (x:Space) := PA a 9*softCoulomb (1/√(TA 0+PA a 10)) ‖x-R a‖
def Good (x:Space):Prop := (∀a,x≠R a)→∃u v w,TA 1≤∑a∈range 4,((ch a x^2*PA a 8-ZA a)/‖x-R a‖+sc a x-ch a x^2*coA a u v w)
lemma nr (x:Space):‖x‖=nrA (x 0) (x 1) (x 2) := by simp [EuclideanSpace.norm_eq,nrA,Fin.sum_univ_three]
lemma ra (a) (x:Space):raA a (x 0) (x 1) (x 2)=‖x-R a‖ := by rw [nr];/-> ⊢ raA a (x.ofLp 0) (x.ofLp 1) (x.ofLp 2) = nrA ((x - R a).ofLp 0) ((x - R a).ofLp 1) ((x - R a).ofLp 2) -/ rfl
lemma so (m r):soA m r=softCoulomb m r := (softCoulomb_eq_boys m r).symm
lemma lo (a) {x c:Space} {d} (h:‖x-c‖≤d):loA a (c 0) (c 1) (c 2) d≤ch a x^2 := by
 rw [ch2,←one_div_div,loA]
 --> ⊢ 1 / ∑ b ∈ range 4, Real.exp (liA b (c.ofLp 0) (c.ofLp 1) (c.ofLp 2) - liA a (c.ofLp 0) (c.ofLp 1) (c.ofLp 2) + dkA a b * d) ≤ 1 / (S x / Real.exp (l a x))
 apply one_div_le_one_div_of_le (div_pos (Sp x) (Real.exp_pos _))
 --> ⊢ S x / Real.exp (l a x) ≤ …
 rw [S,sum_div];refine sum_le_sum fun b _=>?_
 --> b : ℕ;  x✝ : b ∈ range 4  ⊢ Real.exp (l b x) / Real.exp (l a x) ≤ …
 rw [←Real.exp_sub,Real.exp_le_exp]
 --> ⊢ l b x - l a x ≤ liA b (c.ofLp 0) (c.ofLp 1) (c.ofLp 2) - liA a (c.ofLp 0) (c.ofLp 1) (c.ofLp 2) + dkA a b * d
 let k:Space:=!₂[PA b 3-PA a 3,PA b 4-PA a 4,PA b 5-PA a 5]
 have i:=(real_inner_le_norm k (x-c)).trans (mul_le_mul_of_nonneg_left h (norm_nonneg _))
 --> i : inner ℝ k (x - c) ≤ ‖k‖ * d
 rw [show ‖k‖=dkA a b from nr k] at i
 --> i : inner ℝ k (x - c) ≤ dkA a b * d
 simp [k,PiLp.inner_apply,Fin.sum_univ_three] at i
 --> i : (x.ofLp 0 - c.ofLp 0) * (PA b 3 - PA a 3) + (x.ofLp 1 - c.ofLp 1) * (PA b 4 - PA a 4) + (x.ofLp 2 - c.ofLp 2) * (PA b 5 - PA a 5) ≤ dkA a b * d
 unfold l liA;/-> ⊢ PA b 3 * x.ofLp 0 + PA b 4 * x.ofLp 1 + PA b 5 * x.ofLp 2 + PA b 6 - (PA a 3 * x.ofLp 0 + PA a 4 * x.ofLp 1 + PA a 5 * x.ofLp 2 + PA a 6) ≤ PA b 3 * c.ofLp 0 + PA b 4 * c.ofLp 1 + PA b 5 * c.ofLp 2 + PA b 6 - (PA a 3 * c.ofLp 0 + PA a 4 * c.ofLp 1 + PA a 5 * c.ofLp 2 + PA a 6) + dkA a b * d -/ linarith
lemma anti {m r s:ℝ} (hm:0≤ m) (hr:0≤ r) (h:r≤ s):softCoulomb m s≤ softCoulomb m r := …  -- left out, as it's much like another proof
lemma iz {p:Prop} [Decidable p] (h:(if p then 0 else 1:ℕ)=0):p := by simpa using h
lemma cell (F:MA.Facts) {x c:Space} {d} (h:‖x-c‖≤d) (H:cellA (c 0) (c 1) (c 2) d=0):Good x := by
 intro ne
 --> ne : ∀ (a : ℕ), x ≠ R a
 --> ⊢ ∃ u v w, TA 1 ≤ ∑ a ∈ range 4, ((ch a x ^ 2 * PA a 8 - ZA a) / ‖x - R a‖ + sc a x - ch a x ^ 2 * coA a u v w)
 unfold cellA at H
 extract_lets L u v w C M at H
 --> L : ℕ → ℝ;  u v w : ℝ;  C : ℕ → ℝ;  M : ℝ
 --> H : (if (∑ a ∈ range 4, if 0 < L a * PA a 8 - ZA a ∨ d < raA a (c.ofLp 0) (c.ofLp 1) (c.ofLp 2) then 0 else 1) = 0 ∧ TA 1 + M ≤ ∑ a ∈ range 4, (teA a (L a) (raA a (c.ofLp 0) (c.ofLp 1) (c.ofLp 2)) d + L a * (M - C a)) then 0 else 1) = 0
 obtain ⟨h1,h2⟩:=iz H
 --> h1 : (∑ a ∈ range 4, if 0 < L a * PA a 8 - ZA a ∨ d < raA a (c.ofLp 0) (c.ofLp 1) (c.ofLp 2) then 0 else 1) = 0
 --> h2 : TA 1 + M ≤ ∑ a ∈ range 4, (teA a (L a) (raA a (c.ofLp 0) (c.ofLp 1) (c.ofLp 2)) d + L a * (M - C a))
 use u,v,w
 --> ⊢ TA 1 ≤ ∑ a ∈ range 4, ((ch a x ^ 2 * PA a 8 - ZA a) / ‖x - R a‖ + sc a x - ch a x ^ 2 * coA a u v w)
 have key:∀a∈range 4,teA a (L a) (raA a (c 0) (c 1) (c 2)) d+L a*(M-C a)≤((ch a x^2*PA a 8-ZA a)/‖x-R a‖+sc a x-ch a x^2*C a)+ch a x^2*M:=by
  intro a ha
  --> a : ℕ;  ha : a ∈ range 4
  have o:=iz (sum_eq_zero_iff.1 h1 a ha)
  --> o : 0 < L a * PA a 8 - ZA a ∨ d < raA a (c.ofLp 0) (c.ofLp 1) (c.ofLp 2)
  rw [mem_range] at ha
  --> ha : a < 4
  obtain ⟨z,q,-⟩:=F.2.2.2.2.2.1 a ha
  --> z : 0 < PA a 8;  q : 0 < PA a 9
  have l:L a≤ch a x^2:=lo a h
  have m:C a≤M:=by interval_cases a <;> simp [M]
  have r:=norm_sub_pos_iff.2 (ne a)
  --> r : 0 < ‖x - R a‖
  have t:=abs_norm_sub_norm_le (x-R a) (c-R a)
  --> t : |‖x - R a‖ - ‖c - R a‖| ≤ ‖x - R a - (c - R a)‖
  rw [sub_sub_sub_cancel_right] at t
  --> t : |‖x - R a‖ - ‖c - R a‖| ≤ ‖x - c‖
  obtain ⟨t1,t2⟩:=abs_le.1 (t.trans h)
  --> t1 : -d ≤ ‖x - R a‖ - ‖c - R a‖;  t2 : ‖x - R a‖ - ‖c - R a‖ ≤ d
  rw [ra] at o ⊢
  --> o : 0 < L a * PA a 8 - ZA a ∨ d < ‖c - R a‖  ⊢ teA a (L a) ‖c - R a‖ d + L a * (M - C a) ≤ …
  have:teA a (L a) ‖c-R a‖ d≤(ch a x^2*PA a 8-ZA a)/‖x-R a‖+sc a x:=by
   simp only [teA,so]
   --> ⊢ (if 0 < L a * PA a 8 - ZA a then (L a * PA a 8 - ZA a) / (‖c - R a‖ + d) else (L a * PA a 8 - ZA a) / (‖c - R a‖ - d)) + PA a 9 * softCoulomb (1 / √(TA 0 + PA a 10)) (‖c - R a‖ + d) ≤ …
   refine add_le_add (le_trans (b:=(L a*PA a 8-ZA a)/‖x-R a‖) ?_ (by gcongr)) (mul_le_mul_of_nonneg_left (anti (by positivity) r.le (by linarith)) q.le)
   --> ⊢ … ≤ (L a * PA a 8 - ZA a) / ‖x - R a‖
   split_ifs with p
   --> p : 0 < L a * PA a 8 - ZA a
   --> ⊢ (L a * PA a 8 - ZA a) / (‖c - R a‖ + d) ≤ (L a * PA a 8 - ZA a) / ‖x - R a‖
   · exact div_le_div_of_nonneg_left p.le r (by linarith)
   --> p : ¬0 < L a * PA a 8 - ZA a
   --> ⊢ (L a * PA a 8 - ZA a) / (‖c - R a‖ - d) ≤ (L a * PA a 8 - ZA a) / ‖x - R a‖
   · rw [div_le_div_iff₀ (sub_pos.2 (o.resolve_left p)) r]
     --> ⊢ (L a * PA a 8 - ZA a) * ‖x - R a‖ ≤ (L a * PA a 8 - ZA a) * (‖c - R a‖ - d)
     exact mul_le_mul_of_nonpos_left (by linarith) (not_lt.1 p)
  linarith [mul_le_mul_of_nonneg_right l (sub_nonneg.2 m)]
 have:=h2.trans (sum_le_sum key)
 --> this : TA 1 + M ≤ ∑ i ∈ range 4, ((ch i x ^ 2 * PA i 8 - ZA i) / ‖x - R i‖ + sc i x - ch i x ^ 2 * C i + ch i x ^ 2 * M)
 rw [sum_add_distrib,←sum_mul,one,one_mul] at this
 --> this : TA 1 + M ≤ ∑ x_1 ∈ range 4, ((ch x_1 x ^ 2 * PA x_1 8 - ZA x_1) / ‖x - R x_1‖ + sc x_1 x - ch x_1 x ^ 2 * C x_1) + M
 exact le_of_add_le_add_right this
lemma half {x c h:ℝ} (H:|x-c|≤h):∃i∈range 2,|x-(c+((i:ℕ)-0.5)*h)|≤h/2 := by
 rw [abs_le] at H
 rcases le_total x c with p|p
 · refine ⟨0,by simp,abs_le.2 ⟨?_,?_⟩⟩ <;> push_cast <;> linarith
 · refine ⟨1,by simp,abs_le.2 ⟨?_,?_⟩⟩ <;> push_cast <;> linarith
lemma tree (F:MA.Facts) (x:Space) (n:ℕ):∀a b c h,treeA n a b c h=0→|x 0-a|≤h→|x 1-b|≤h→|x 2-c|≤h→Good x := by
 induction n with
 --> ⊢ ∀ (a b c h : ℝ), treeA 0 a b c h = 0 → |x.ofLp 0 - a| ≤ h → |x.ofLp 1 - b| ≤ h → |x.ofLp 2 - c| ≤ h → Good x
 | zero=>intro a b c h H;rw [treeA] at H;/-> a b c h : ℝ;  H : (if 0 = 0 then 1 else if cellA a b c (1.733 * h) = 0 then 0 else ∑ i ∈ range 2, ∑ j ∈ range 2, ∑ k ∈ range 2, treeA (0 - 1) (a + (↑i - 0.5) * h) (b + (↑j - 0.5) * h) (c + (↑k - 0.5) * h) (h / 2)) = 0 -/ simp at H
 | succ n ih=>
  --> ih : ∀ (a b c h : ℝ), treeA n a b c h = 0 → |x.ofLp 0 - a| ≤ h → |x.ofLp 1 - b| ≤ h → |x.ofLp 2 - c| ≤ h → Good x
  --> ⊢ ∀ (a b c h : ℝ), treeA (n + 1) a b c h = 0 → …
  intro a b c h H p q r
  --> a b c h : ℝ;  H : treeA (n + 1) a b c h = 0;  p : |x.ofLp 0 - a| ≤ h;  q : |x.ofLp 1 - b| ≤ h
  --> r : |x.ofLp 2 - c| ≤ h
  rw [treeA,if_neg (by omega)] at H
  --> H : (if cellA a b c (1.733 * h) = 0 then 0 else ∑ i ∈ range 2, ∑ j ∈ range 2, ∑ k ∈ range 2, treeA (n + 1 - 1) (a + (↑i - 0.5) * h) (b + (↑j - 0.5) * h) (c + (↑k - 0.5) * h) (h / 2)) = 0
  split_ifs at H with g
  --> g : cellA a b c (1.733 * h) = 0;  H : 0 = 0
  · refine cell F (c:=!₂[a,b,c]) ?_ g
    --> ⊢ ‖x - !₂[a, b, c]‖ ≤ 1.733 * h
    have h0:=(abs_nonneg _).trans p
    --> h0 : 0 ≤ h
    have s {t:ℝ} (e:|t|≤h):t^2≤h^2:=sq_le_sq' (abs_le.1 e).1 (abs_le.1 e).2
    rw [nr,nrA,Real.sqrt_le_left (by positivity)]
    --> ⊢ (x - !₂[a, b, c]).ofLp 0 ^ 2 + (x - !₂[a, b, c]).ofLp 1 ^ 2 + (x - !₂[a, b, c]).ofLp 2 ^ 2 ≤ (1.733 * h) ^ 2
    change (x 0-a)^2+(x 1-b)^2+(x 2-c)^2≤_
    --> ⊢ (x.ofLp 0 - a) ^ 2 + (x.ofLp 1 - b) ^ 2 + (x.ofLp 2 - c) ^ 2 ≤ (1.733 * h) ^ 2
    linarith [s p,s q,s r,sq_nonneg h]
  --> g : ¬cellA a b c (1.733 * h) = 0
  --> H : ∑ i ∈ range 2, ∑ j ∈ range 2, ∑ k ∈ range 2, treeA (n + 1 - 1) (a + (↑i - 0.5) * h) (b + (↑j - 0.5) * h) (c + (↑k - 0.5) * h) (h / 2) = 0
  obtain ⟨i,hi,p⟩:=half p
  --> i : ℕ;  hi : i ∈ range 2;  p : |x.ofLp 0 - (a + (↑i - 0.5) * h)| ≤ h / 2
  obtain ⟨j,hj,q⟩:=half q
  --> j : ℕ;  hj : j ∈ range 2;  q : |x.ofLp 1 - (b + (↑j - 0.5) * h)| ≤ h / 2
  obtain ⟨k,hk,r⟩:=half r
  --> k : ℕ;  hk : k ∈ range 2;  r : |x.ofLp 2 - (c + (↑k - 0.5) * h)| ≤ h / 2
  exact ih _ _ _ _ (sum_eq_zero_iff.1 (sum_eq_zero_iff.1 (sum_eq_zero_iff.1 H i hi) j hj) k hk) p q r
lemma good (F:MA.Facts) (x):Good x := by
 by_cases h:∀k,|x k-0|≤1024
 --> h : ∀ (k : Fin 3), |x.ofLp k - 0| ≤ 1024
 · obtain ⟨i,hi,p⟩:=half (h 0)
   --> i : ℕ;  hi : i ∈ range 2;  p : |x.ofLp 0 - (0 + (↑i - 0.5) * 1024)| ≤ 1024 / 2
   obtain ⟨j,hj,q⟩:=half (h 1)
   --> j : ℕ;  hj : j ∈ range 2;  q : |x.ofLp 1 - (0 + (↑j - 0.5) * 1024)| ≤ 1024 / 2
   obtain ⟨k,hk,r⟩:=half (h 2)
   --> k : ℕ;  hk : k ∈ range 2;  r : |x.ofLp 2 - (0 + (↑k - 0.5) * 1024)| ≤ 1024 / 2
   rw [mem_range] at hi hj hk
   --> hi : i < 2;  hj : j < 2;  hk : k < 2
   obtain ⟨n,hn,a,b,c⟩:∃n:ℕ,n<8 ∧ n%2=i ∧ n/2%2=j ∧ n/4=k:=⟨i+2*j+4*k,by omega⟩
   have t:=F.2.2.2.2.2.2.1 n hn
   --> t : treeA 30 (1024 * ↑(n % 2) - 512) (1024 * ↑(n / 2 % 2) - 512) (1024 * ↑(n / 4) - 512) 512 = 0
   rw [a,b,c] at t
   --> t : treeA 30 (1024 * ↑i - 512) (1024 * ↑j - 512) (1024 * ↑k - 512) 512 = 0
   rw [abs_le] at p q r
   --> p : -(1024 / 2) ≤ x.ofLp 0 - (0 + (↑i - 0.5) * 1024) ∧ x.ofLp 0 - (0 + (↑i - 0.5) * 1024) ≤ 1024 / 2
   --> q : -(1024 / 2) ≤ x.ofLp 1 - (0 + (↑j - 0.5) * 1024) ∧ x.ofLp 1 - (0 + (↑j - 0.5) * 1024) ≤ 1024 / 2
   --> r : -(1024 / 2) ≤ x.ofLp 2 - (0 + (↑k - 0.5) * 1024) ∧ x.ofLp 2 - (0 + (↑k - 0.5) * 1024) ≤ 1024 / 2
   apply tree F x _ _ _ _ _ t <;> rw [abs_le] <;> constructor <;> linarith
 --> h : ¬∀ (k : Fin 3), |x.ofLp k - 0| ≤ 1024
 simp only [not_forall,not_le,sub_zero] at h
 --> h : ∃ x_1, 1024 < |x.ofLp x_1|
 obtain ⟨k,h⟩:=h
 --> k : Fin 3;  h : 1024 < |x.ofLp k|
 refine fun _=>⟨0,0,0,le_trans (b:=∑a∈range 4,(ch a x^2*(TA 1+0.04)-0.01)) ?_ (sum_le_sum fun a ha=>?_)⟩
 --> x✝ : ∀ (a : ℕ), x ≠ R a  ⊢ TA 1 ≤ ∑ a ∈ range 4, (ch a x ^ 2 * (TA 1 + 4e-2) - 1e-2)
 · rw [sum_sub_distrib,←sum_mul,one];/-> ⊢ TA 1 ≤ 1 * (TA 1 + 4e-2) - ∑ x ∈ range 4, 1e-2 -/ norm_num
 --> x✝ : ∀ (a : ℕ), x ≠ R a;  a : ℕ;  ha : a ∈ range 4
 --> ⊢ ch a x ^ 2 * (TA 1 + 4e-2) - 1e-2 ≤ (ch a x ^ 2 * PA a 8 - ZA a) / ‖x - R a‖ + sc a x - ch a x ^ 2 * coA a 0 0 0
 obtain ⟨z,q,-,-,e,Z,X⟩:=F.2.2.2.2.2.1 a (mem_range.1 ha)
 --> z : 0 < PA a 8;  q : 0 < PA a 9;  e : TA 1 + 4e-2 ≤ -coA a 0 0 0;  Z : ZA a < 8
 --> X : ∀ k < 3, |XA a k| < 10
 have r:|x k-XA a k|≤‖x-R a‖:=by have:=PiLp.norm_apply_le (x-R a) k;/-> this : ‖(x - R a).ofLp k‖ ≤ ‖x - R a‖ -/ fin_cases k <;> exact this
 have r:1000≤‖x-R a‖:=by linarith [X k k.2,abs_sub_abs_le_abs_sub (x k) (XA a k)]
 have s:0≤ sc a x:=mul_nonneg q.le (softCoulomb_nonneg (by positivity) _)
 have p:=sq_nonneg (ch a x)
 --> p : 0 ≤ ch a x ^ 2
 have: -0.01≤(ch a x^2*PA a 8-ZA a)/‖x-R a‖:=by rw [le_div_iff₀ (by linarith)];/-> ⊢ -1e-2 * ‖x - R a‖ ≤ ch a x ^ 2 * PA a 8 - ZA a -/ linarith [mul_nonneg p z.le]
 linarith [mul_le_mul_of_nonneg_left e p]
def V (x:Space) := ∑a∈range 4,(sc a x-ZA a/‖x-R a‖)
lemma wV:Weight V := by unfold V sc;/-> ⊢ Weight fun x => ∑ a ∈ range 4, (PA a 9 * softCoulomb (1 / √(TA 0 + PA a 10)) ‖x - R a‖ - ZA a / ‖x - R a‖) -/ fun_prop
def den (v u:Space→ℝ) (x:Space) := ∑k,pd (unit k) u x*pd (unit k) u x/2+v x*(u x*u x)
lemma di {v u} (hv:Weight v) (hu:Test u) (e:ℝ):Integrable (fun x=>den v u x-e*u x^2) ∧ ∫x,(den v u x-e*u x^2)=form₁ v u u-e*∫x,u x^2 := by
 have a:Integrable (den v u):=by unfold den;/-> ⊢ Integrable (fun x => ∑ k, pd (unit k) u x * pd (unit k) u x / 2 + v x * (u x * u x)) volume -/ fun_prop
 have b:Integrable fun x=>e*u x^2:=by fun_prop
 exact ⟨a.sub b,by rw [integral_sub a b,integral_const_mul];/-> ⊢ (∫ (a : Space), den v u a) - e * ∫ (a : Space), u a ^ 2 = form₁ v u u - e * ∫ (x : Space), u x ^ 2 -/ rfl⟩
lemma bl (a j):bohrLevel (PA a 8) j=blA a j := rfl
def orb (a:ℕ) (q:ℕ×ℤ×ℕ) (x:Space) := ch a x*hydrogenState (PA a 8) q (x-R a)
lemma body (F:MA.Facts) (u:Space→ℝ) (hu:Test u):TA 1*∫x,u x^2≤form₁ V u u+∑a∈range 4,∑q∈hydrogenShells (nA a),weA a (q.2.2+q.1)*(∫x,orb a q x*u x)^2 := by
 have A (a):=di (v:=fun x=> -PA a 8/‖x-R a‖) (by fun_prop) (hu.smooth_mul (sm a)) (blA a (nA a))
 --> A : ∀ (a : ℕ), Integrable (fun x => den (fun x => -PA a 8 / ‖x - R a‖) (fun x => ch a x * u x) x - blA a (nA a) * (ch a x * u x) ^ 2) volume ∧ ∫ (x : Space), den (fun x => -PA a 8 / ‖x - R a‖) (fun x => ch a x * u x) x - blA a (nA a) * (ch a x * u x) ^ 2 = (form₁ (fun x => -PA a 8 / ‖x - R a‖) (fun x => ch a x * u x) fun x => ch a x * u x) - blA a (nA a) * ∫ (x : Space), (ch a x * u x) ^ 2
 have B:=di wV hu (TA 1)
 --> B : Integrable (fun x => den V u x - TA 1 * u x ^ 2) volume ∧ ∫ (x : Space), den V u x - TA 1 * u x ^ 2 = form₁ V u u - TA 1 * ∫ (x : Space), u x ^ 2
 have I:=integral_mono_ae (integrable_finsetSum (range 4) fun a _=>(A a).1) B.1 (by
  --> ⊢ (fun a => ∑ i ∈ range 4, (den (fun x => -PA i 8 / ‖x - R i‖) (fun x => ch i x * u x) a - blA i (nA i) * (ch i a * u a) ^ 2)) ≤ᵐ[volume] fun x => den V u x - TA 1 * u x ^ 2
  filter_upwards [ae_all_iff.2 fun a=>volume.ae_ne (R a)] with x hx
  --> x : Space;  hx : ∀ (i : ℕ), x ≠ R i
  --> ⊢ ∑ i ∈ range 4, (den (fun x => -PA i 8 / ‖x - R i‖) (fun x => ch i x * u x) x - blA i (nA i) * (ch i x * u x) ^ 2) ≤ den V u x - TA 1 * u x ^ 2
  obtain ⟨a,b,c,h⟩:=good F x hx
  --> a b c : ℝ
  --> h : TA 1 ≤ ∑ a_1 ∈ range 4, ((ch a_1 x ^ 2 * PA a_1 8 - ZA a_1) / ‖x - R a_1‖ + sc a_1 x - ch a_1 x ^ 2 * coA a_1 a b c)
  have h:=mul_le_mul_of_nonneg_right h (sq_nonneg (u x))
  --> h : TA 1 * u x ^ 2 ≤ (∑ a_1 ∈ range 4, …) * u x ^ 2
  have p:=loc hu x 0 a
  --> p : ∑ a ∈ range 4, pd (unit 0) (fun y => ch a y * u y) x ^ 2 ≤ pd (unit 0) u x ^ 2 + (∑ a_1 ∈ range 4, ch a_1 x ^ 2 * (PA a_1 (↑0 + 3) - a) ^ 2 / 4) * u x ^ 2
  have q:=loc hu x 1 b
  --> q : ∑ a ∈ range 4, pd (unit 1) (fun y => ch a y * u y) x ^ 2 ≤ pd (unit 1) u x ^ 2 + (∑ a ∈ range 4, ch a x ^ 2 * (PA a (↑1 + 3) - b) ^ 2 / 4) * u x ^ 2
  have r:=loc hu x 2 c
  --> r : ∑ a ∈ range 4, pd (unit 2) (fun y => ch a y * u y) x ^ 2 ≤ pd (unit 2) u x ^ 2 + (∑ a ∈ range 4, ch a x ^ 2 * (PA a (↑2 + 3) - c) ^ 2 / 4) * u x ^ 2
  simp only [den,V,coA,sum_range_succ,sum_range_zero,Fin.sum_univ_three,Fin.val_zero,Fin.val_one,Fin.val_two,Nat.reduceAdd] at h p q r ⊢
  --> p : 0 + pd (unit 0) (fun y => ch 0 y * u y) x ^ 2 + pd (unit 0) (fun y => ch 1 y * u y) x ^ 2 + pd (unit 0) (fun y => ch 2 y * u y) x ^ 2 + pd (unit 0) (fun y => ch 3 y * u y) x ^ 2 ≤ pd (unit 0) u x ^ 2 + (0 + ch 0 x ^ 2 * (PA 0 3 - a) ^ 2 / 4 + ch 1 x ^ 2 * (PA 1 3 - a) ^ 2 / 4 + ch 2 x ^ 2 * (PA 2 3 - a) ^ 2 / 4 + ch 3 x ^ 2 * (PA 3 3 - a) ^ 2 / 4) * u x ^ 2
  --> q : 0 + pd (unit 1) (fun y => ch 0 y * u y) x ^ 2 + pd (unit 1) (fun y => ch 1 y * u y) x ^ 2 + pd (unit 1) (fun y => ch 2 y * u y) x ^ 2 + pd (unit 1) (fun y => ch 3 y * u y) x ^ 2 ≤ pd (unit 1) u x ^ 2 + (0 + ch 0 x ^ 2 * (PA 0 4 - b) ^ 2 / 4 + ch 1 x ^ 2 * (PA 1 4 - b) ^ 2 / 4 + ch 2 x ^ 2 * (PA 2 4 - b) ^ 2 / 4 + ch 3 x ^ 2 * (PA 3 4 - b) ^ 2 / 4) * u x ^ 2
  --> r : 0 + pd (unit 2) (fun y => ch 0 y * u y) x ^ 2 + pd (unit 2) (fun y => ch 1 y * u y) x ^ 2 + pd (unit 2) (fun y => ch 2 y * u y) x ^ 2 + pd (unit 2) (fun y => ch 3 y * u y) x ^ 2 ≤ pd (unit 2) u x ^ 2 + (0 + ch 0 x ^ 2 * (PA 0 5 - c) ^ 2 / 4 + ch 1 x ^ 2 * (PA 1 5 - c) ^ 2 / 4 + ch 2 x ^ 2 * (PA 2 5 - c) ^ 2 / 4 + ch 3 x ^ 2 * (PA 3 5 - c) ^ 2 / 4) * u x ^ 2
  --> ⊢ (long)
  linear_combination h+p/2+q/2+r/2)
 --> I : ∫ (x : Space), ∑ i ∈ range 4, (den (fun x => -PA i 8 / ‖x - R i‖) (fun x => ch i x * u x) x - blA i (nA i) * (ch i x * u x) ^ 2) ≤ ∫ (x : Space), den V u x - TA 1 * u x ^ 2
 rw [integral_finsetSum _ fun a _=>(A a).1,B.2] at I
 --> I : ∑ i ∈ range 4, ∫ (a : Space), den (fun x => -PA i 8 / ‖x - R i‖) (fun x => ch i x * u x) a - blA i (nA i) * (ch i a * u a) ^ 2 ≤ form₁ V u u - TA 1 * ∫ (x : Space), u x ^ 2
 have K:=le_trans (sum_le_sum (f:=fun a=> -∑q∈hydrogenShells (nA a),weA a (q.2.2+q.1)*(∫x,orb a q x*u x)^2) (fun a ha=>by
  --> a : ℕ;  ha : a ∈ range 4
  --> ⊢ -… ≤ ∫ (a_1 : Space), den (fun x => -PA a 8 / ‖x - R a‖) (fun x => ch a x * u x) a_1 - blA a (nA a) * (ch a a_1 * u a_1) ^ 2
  rw [(A a).2]
  --> ⊢ … ≤ (form₁ (fun x => -PA a 8 / ‖x - R a‖) (fun x => ch a x * u x) fun x => ch a x * u x) - blA a (nA a) * ∫ (x : Space), (ch a x * u x) ^ 2
  have h:=hydrogen_shells (F.2.2.2.2.2.1 a (mem_range.1 ha)).1 (R a) (nA a) (hu.smooth_mul (sm a))
  --> h : (bohrLevel (PA a 8) (nA a) * ∫ (x : Space), (ch a x * u x) ^ 2) - ∑ q ∈ hydrogenShells (nA a), (bohrLevel (PA a 8) (nA a) - bohrLevel (PA a 8) (q.2.2 + q.1)) * (∫ (x : Space), hydrogenState (PA a 8) q (x - R a) * (ch a x * u x)) ^ 2 ≤ form₁ (fun x => -PA a 8 / ‖x - R a‖) (fun x => ch a x * u x) fun x => ch a x * u x
  have e (q x):hydrogenState (PA a 8) q (x-R a)*(ch a x*u x)=orb a q x*u x:=by unfold orb;/-> ⊢ hydrogenState (PA a 8) q (x - R a) * (ch a x * u x) = ch a x * hydrogenState (PA a 8) q (x - R a) * u x -/ ring
  simp only [bl,e] at h
  --> h : (blA a (nA a) * ∫ (x : Space), (ch a x * u x) ^ 2) - ∑ q ∈ hydrogenShells (nA a), (blA a (nA a) - blA a (q.2.2 + q.1)) * (∫ (x : Space), orb a q x * u x) ^ 2 ≤ …
  rw [le_sub_iff_add_le,neg_add_eq_sub]
  --> ⊢ (blA a (nA a) * ∫ (x : Space), (ch a x * u x) ^ 2) - … ≤ form₁ (fun x => -PA a 8 / ‖x - R a‖) (fun x => ch a x * u x) fun x => ch a x * u x
  exact le_trans (sub_le_sub_left (sum_le_sum fun q _=>mul_le_mul_of_nonneg_right (le_abs_self _) (sq_nonneg _)) _) h)) I
 --> K : ∑ i ∈ range 4, -∑ q ∈ hydrogenShells (nA i), weA i (q.2.2 + q.1) * (∫ (x : Space), orb i q x * u x) ^ 2 ≤ form₁ V u u - TA 1 * ∫ (x : Space), u x ^ 2
 rw [sum_neg_distrib] at K;/-> K : -∑ x ∈ range 4, ∑ q ∈ hydrogenShells (nA x), weA x (q.2.2 + q.1) * (∫ (x_1 : Space), orb x q x_1 * u x_1) ^ 2 ≤ … -/ linarith
lemma orbp {a q n} (z:0<PA a 8) (hq:q∈hydrogenShells n):Rapid (orb a q) ∧ ∫x,orb a q x^2≤1 ∨ 4≤a := by
 refine or_iff_not_imp_right.2 fun ha=>?_
 --> ha : ¬4 ≤ a  ⊢ Rapid (orb a q) ∧ ∫ (x : Space), orb a q x ^ 2 ≤ 1
 have c (x):ch a x^2≤1:=(single_le_sum (f:=fun a=>ch a x^2) (fun _ _=>sq_nonneg _) (mem_range.2 (not_le.1 ha))).trans (one x).le
 have t:=trial_hydrogenState z hq
 --> t : Trial (hydrogenState (PA a 8) q)
 have t:Trial fun x=>hydrogenState (PA a 8) q (x-R a):=by fun_prop
 have s:Slow (ch a):=⟨(sm a).continuous.measurable,1,0,fun x=>by simpa using c x⟩
 refine ⟨by unfold orb;fun_prop,?_⟩
 --> ⊢ ∫ (x : Space), orb a q x ^ 2 ≤ 1
 have o:=hydrogenState_orthonormal z hq hq
 --> o : ∫ (x : Space), hydrogenState (PA a 8) q x * hydrogenState (PA a 8) q x = if q = q then 1 else 0
 rw [if_pos rfl,←integral_sub_right_eq_self _ (R a)] at o
 --> o : ∫ (x : Space), hydrogenState (PA a 8) q (x - R a) * hydrogenState (PA a 8) q (x - R a) ∂volume = 1
 rw [←o]
 --> ⊢ ∫ (x : Space), orb a q x ^ 2 ≤ ∫ (x : Space), hydrogenState (PA a 8) q (x - R a) * hydrogenState (PA a 8) q (x - R a) ∂volume
 refine integral_mono_of_nonneg (.of_forall fun _=>sq_nonneg _) (by fun_prop) (.of_forall fun x=>?_)
 --> x : Space  ⊢ (fun x => orb a q x ^ 2) x ≤ (fun x => …) x
 simp only [orb,mul_pow,←sq];/-> ⊢ ch a x ^ 2 * hydrogenState (PA a 8) q (x - R a) ^ 2 ≤ hydrogenState (PA a 8) q (x - R a) ^ 2 -/ exact mul_le_of_le_one_left (sq_nonneg _) (c x)
lemma pot (F:MA.Facts):∀ᵐx:Config 15,∑i,V (x i)+(vnA-JA/2-15*(1/√(2*Real.pi*TA 0)))≤(molecule 15 8 geometryA).potential x := by
 filter_upwards [ae_distinct] with x hx
 --> x : Config 15;  hx : ∀ (i j : Fin 15), i ≠ j → x i ≠ x j
 have o:=(onsager_clouds x (w:=fun _=>TA 0) (fun _=>F.2.2.2.2.1) (range 4) (PA · 9) R (v:=(PA · 10)) fun a ha=>(F.2.2.2.2.2.1 a (mem_range.1 ha)).2.2.1).trans (sum_le_sum fun i _=>sum_le_sum fun j hj=>softCoulomb_le _ (norm_sub_pos_iff.2 (hx i j (mem_Iio.1 hj).ne')))
 --> o : ∑ i, (∑ a ∈ range 4, PA a 9 * softCoulomb (1 / √(TA 0 + PA a 10)) ‖x i - R a‖ - 1 / √(2 * Real.pi * TA 0)) - (∑ a ∈ range 4, ∑ b ∈ range 4, PA a 9 * softCoulomb (1 / √(PA a 10 + PA b 10)) ‖R a - R b‖ * PA b 9) / 2 ≤ ∑ i, ∑ i_1 < i, 1 / ‖x i - x i_1‖
 have j:JA=∑a∈range 4,∑b∈range 4,PA a 9*softCoulomb (1/√(PA a 10+PA b 10)) ‖R a-R b‖*PA b 9:=by
  refine sum_congr rfl fun a _=>sum_congr rfl fun b _=>?_
  --> a : ℕ;  x✝¹ : a ∈ range 4;  b : ℕ;  x✝ : b ∈ range 4
  --> ⊢ PA a 9 * soA (1 / √(PA a 10 + PA b 10)) (if a = b then 0 else raA b (XA a 0) (XA a 1) (XA a 2)) * PA b 9 = …
  rw [so];split_ifs with h
  --> h : a = b  ⊢ PA a 9 * softCoulomb (1 / √(PA a 10 + PA b 10)) 0 * PA b 9 = …
  · simp [h]
  --> h : ¬a = b
  --> ⊢ PA a 9 * softCoulomb (1 / √(PA a 10 + PA b 10)) (raA b (XA a 0) (XA a 1) (XA a 2)) * PA b 9 = …
  · rw [←ra];/-> ⊢ … = PA a 9 * softCoulomb (1 / √(PA a 10 + PA b 10)) (raA b ((R a).ofLp 0) ((R a).ofLp 1) ((R a).ofLp 2)) * PA b 9 -/ rfl
 rw [←j] at o
 --> o : … - JA / 2 ≤ ∑ i, ∑ i_1 < i, 1 / ‖x i - x i_1‖
 simp only [molecule,vn]
 --> ⊢ ∑ i, V (x i) + (vnA - JA / 2 - 15 * (1 / √(2 * Real.pi * TA 0))) ≤ coulomb geometryA x + vnA
 simp only [coulomb,geo,sum_nucleiOf,V,sc,R,sum_sub_distrib,sum_const,card_univ,Fintype.card_fin,nsmul_eq_mul,Nat.cast_ofNat] at o ⊢
 --> o : ∑ x_1, ∑ a ∈ range 4, PA a 9 * softCoulomb (1 / √(TA 0 + PA a 10)) ‖x x_1 - !₂[XA a 0, XA a 1, XA a 2]‖ - 15 * (1 / √(2 * Real.pi * TA 0)) - JA / 2 ≤ ∑ i, ∑ i_1 < i, 1 / ‖x i - x i_1‖
 --> ⊢ ∑ x_1, ∑ x_2 ∈ range 4, PA x_2 9 * softCoulomb (1 / √(TA 0 + PA x_2 10)) ‖x x_1 - !₂[XA x_2 0, XA x_2 1, XA x_2 2]‖ - ∑ x_1, ∑ x_2 ∈ range 4, ZA x_2 / ‖x x_1 - !₂[XA x_2 0, XA x_2 1, XA x_2 2]‖ + … ≤ ∑ x_1, ∑ j < x_1, 1 / ‖x x_1 - x j‖ - ∑ x_1, ∑ x_2 ∈ range 4, ZA x_2 / ‖x x_1 - !₂[XA x_2 0, XA x_2 1, XA x_2 2]‖ + vnA
 linarith
lemma lower (F:MA.Facts): -141.225≤(molecule 15 8 geometryA).groundEnergy := by
 have rg:=regular_molecule 15 8 geometryA
 --> rg : Regular (molecule 15 8 geometryA)
 refine rg.le_groundEnergy_iff_states.2 fun u ⟨a,b,p,n⟩=>?_
 --> u : (Fin 15 → Space) → ℝ;  x✝ : (molecule 15 8 geometryA).IsState u;  a : ContDiff ℝ (↑⊤) u
 --> b : HasCompactSupport u;  p : (molecule 15 8 geometryA).Allowed u
 --> n : ∫ (x : Fin 15 → Space), u x ^ 2 = 1  ⊢ -141.225 ≤ (molecule 15 8 geometryA).energy u
 have t:Test u:=⟨a,b⟩
 let I:=(range 4).sigma fun a=>hydrogenShells (nA a)
 have O (i) (h:i∈I):=have k:=mem_range.1 (mem_sigma.1 h).1;(orbp (F.2.2.2.2.2.1 _ k).1 (mem_sigma.1 h).2).resolve_right (not_le.2 k)
 --> O : ∀ i ∈ I, Rapid (orb i.fst i.snd) ∧ ∫ (x : Space), orb i.fst i.snd x ^ 2 ≤ 1
 have f (s):=filling_squares (e:=TA 1) (t:=I) (w:=fun i=>weA i.1 (i.2.2.2+i.2.1)) (f:=fun i=>orb i.1 i.2) (up:=8) s (by norm_num) p t wV (fun i h=>(O i h).1) (fun _ _=>abs_nonneg _) (fun v hv=>by rw [sum_sigma];/-> s : ℕ;  v : Space → ℝ;  hv : Test v  ⊢ TA 1 * ∫ (y : Space), v y ^ 2 ≤ form₁ V v v + ∑ a ∈ range 4, ∑ s ∈ hydrogenShells (nA a), weA ⟨a, s⟩.fst (⟨a, s⟩.snd.2.2 + ⟨a, s⟩.snd.1) * (∫ (y : Space), orb ⟨a, s⟩.fst ⟨a, s⟩.snd y * v y) ^ 2 -/ exact body F v hv)
 --> f : ∀ (s : ℕ), (↑(spinCount 15 8 s) * TA 1 - ∑ a ∈ I, weA a.fst (a.snd.2.2 + a.snd.1) * ∫ (y : Space), orb a.fst a.snd y ^ 2) * ∫ (x : Config 15), u x ^ 2 ≤ ∑ i with spin 8 i = s, ((∫ (x : Config 15), gradSqOf i u x) / 2 + ∫ (x : Config 15), V (x i) * u x ^ 2)
 have f:=add_spins (f 0) (f 1)
 --> f : ((↑(spinCount 15 8 0) * TA 1 - …) * ∫ (x : Config 15), u x ^ 2) + (↑(spinCount 15 8 1) * TA 1 - ∑ a ∈ I, weA a.fst (a.snd.2.2 + a.snd.1) * ∫ (y : Space), orb a.fst a.snd y ^ 2) * ∫ (x : Config 15), u x ^ 2 ≤ ∑ i, …
 have c:∑i∈I,weA i.1 (i.2.2.2+i.2.1)*∫x,orb i.1 i.2 x^2≤costA:=by
  refine (sum_le_sum fun i h=>mul_le_of_le_one_right (abs_nonneg _) (O i h).2).trans (le_of_eq ?_)
  --> ⊢ ∑ i ∈ I, |blA i.fst (nA i.fst) - blA i.fst (i.snd.2.2 + i.snd.1)| = costA
  simp only [I,sum_sigma,sum_hydrogenShells];/-> ⊢ ∑ x ∈ range 4, ∑ x_1 ∈ range (nA x), ∑ x_2 ∈ range (2 * x_1 + 1), ∑ x_3 ∈ range (nA x - x_1), |blA x (nA x) - blA x (x_3 + x_1)| = costA -/ rfl
 have w:=rg.weight
 --> w : Weight (molecule 15 8 geometryA).potential
 have iv (i):Integrable fun x:Config 15=>V (x i)*u x^2:=by unfold V sc;/-> ⊢ Integrable (fun x => (∑ a ∈ range 4, (PA a 9 * softCoulomb (1 / √(TA 0 + PA a 10)) ‖x i - R a‖ - ZA a / ‖x i - R a‖)) * u x ^ 2) volume -/ fun_prop
 have js:=integrable_finsetSum univ fun i _=>iv i
 --> js : Integrable (fun a => ∑ i, V (a i) * u a ^ 2) volume
 have iu:Integrable fun x=>(vnA-JA/2-15*(1/√(2*Real.pi*TA 0)))*u x^2:=Integrable.const_mul (by fun_prop) _
 have m:=integral_mono_ae (g:=fun x=>(molecule 15 8 geometryA).potential x*u x^2) (js.add iu) (by fun_prop) ((pot F).mono fun x h=>by
  --> x : Config 15
  --> h : ∑ i, V (x i) + (vnA - JA / 2 - 15 * (1 / √(2 * Real.pi * TA 0))) ≤ (molecule 15 8 geometryA).potential x
  --> ⊢ ((fun a => ∑ i, V (a i) * u a ^ 2) + fun x => (vnA - JA / 2 - 15 * (1 / √(2 * Real.pi * TA 0))) * u x ^ 2) x ≤ (fun x => (molecule 15 8 geometryA).potential x * u x ^ 2) x
  simp only [Pi.add_apply,←sum_mul,←add_mul];/-> ⊢ (∑ i, V (x i) + …) * u x ^ 2 ≤ … -/ exact mul_le_mul_of_nonneg_right h (sq_nonneg _))
 --> m : ∫ (x : Fin 15 → Space), ((fun a => ∑ i, V (a i) * u a ^ 2) + fun x => (vnA - JA / 2 - 15 * (1 / √(2 * Real.pi * TA 0))) * u x ^ 2) x ≤ ∫ (x : Fin 15 → Space), (molecule 15 8 geometryA).potential x * u x ^ 2
 rw [integral_add' js iu,integral_finsetSum _ fun i _=>iv i,integral_const_mul,n] at m
 --> m : (∑ i, ∫ (a : Config 15), V (a i) * u a ^ 2) + … * 1 ≤ …
 rw [energy_eq w t.trial]
 --> ⊢ -141.225 ≤ ∑ i, (∫ (x : Config 15), gradSqOf i u x) / (2 * (molecule 15 8 geometryA).mass i) + ∫ (x : Fin 15 → Space), (molecule 15 8 geometryA).potential x * u x ^ 2
 simp only [show ∀i,(molecule 15 8 geometryA).mass i=1 from fun _=>rfl,mul_one]
 --> ⊢ -141.225 ≤ ∑ x, (∫ (x_1 : Config 15), gradSqOf x u x_1) / 2 + …
 simp only [n,sum_add_distrib,show spinCount 15 8 0=8 from rfl,show spinCount 15 8 1=7 from rfl,Nat.cast_ofNat] at f
 --> f : (8 * TA 1 - …) * 1 + (7 * TA 1 - …) * 1 ≤ ∑ x, (∫ (x_1 : Config 15), gradSqOf x u x_1) / 2 + ∑ x, ∫ (x_1 : Config 15), V (x_1 x) * u x_1 ^ 2
 linarith [F.2.2.2.2.2.2.2]
end
end GA
end

-- Module MB
def MB.Facts : Prop :=
  (∀ «p» : ℕ, «p» < (45 : ℕ) → ((0 : ℝ) < (Numerics.«BB» «p» (3 : ℕ)))) ∧
  (∀ «i» : ℕ, «i» < (8 : ℕ) → ((0 : ℝ) < (Numerics.«WaB» «i» «i»))) ∧
  (∀ «i» : ℕ, «i» < (7 : ℕ) → ((0 : ℝ) < (Numerics.«WbB» «i» «i»))) ∧
  (((Numerics.«vnB» + (∑ «p» ∈ Finset.range (45 : ℕ), (∑ «q» ∈ … (the rest restates the numerics in Lean)
section
namespace GB
open QM Numerics Finset
noncomputable section
def R (a:ℕ):Space := !₂[XB a 0,XB a 1,XB a 2]
lemma geo : geometryB=nucleiOf 4 ZB XB := rfl
lemma vn : nuclearRepulsion geometryB=vnB := by rw [geo,nuclearRepulsion_nucleiOf];/-> ⊢ ∑ a ∈ range 4, ∑ b ∈ range a, ZB a * ZB b / √(∑ k ∈ range 3, (XB a k - XB b k) ^ 2) = vnB -/ rfl
def bas (p:ℕ) := gto (BB p 3) (.toLp 2 fun k=>BB p k) (fun _=>0)
lemma upper (F:MB.Facts) : (molecule 15 8 geometryB).groundEnergy< -76.933 := by
 obtain ⟨b,wa,wb,E,-⟩:=F
 --> b : ∀ p < 45, 0 < BB p 3;  wa : ∀ i < 8, 0 < WaB i i;  wb : ∀ i < 7, 0 < WbB i i
 --> E : vnB + ∑ p ∈ range 45, ∑ q ∈ range 45, (DaB p q + DbB p q) * (∑ k ∈ range 3, kiB p q k / 2 - ∑ a ∈ range 4, ZB a * atB p q a) + (∑ p ∈ range 45, ∑ q ∈ range 45, ∑ r ∈ range 45, ∑ s ∈ range 45, ((DaB p q + DbB p q) * (DaB r s + DbB r s) - DaB p s * DaB q r - DbB p s * DbB q r) * erB p q r s) / 2 < -76.933
 have t:∀p<45,Trial (bas p):=fun p hp=>by have:=b p hp;unfold bas;/-> p : ℕ;  hp : p < 45;  this : 0 < BB p 3  ⊢ Trial (gto (BB p 3) (WithLp.toLp 2 fun k => BB p ↑k) fun x => 0) -/ fun_prop (disch:=assumption)
 have ab:=fun p hp q hq=>add_pos (b p hp) (b q hq)
 --> ab : ∀ p < 45, ∀ q < 45, 0 < BB p 3 + BB q 3
 have s:∀p<45,∀q<45,∫y,bas p y*bas q y=SB p q:=by
  intro p hp q hq
  --> p : ℕ;  hp : p < 45;  q : ℕ;  hq : q < 45
  simp only [bas,gto_overlap (ab p hp q hq),SB,Finset.prod_range,ovB]
 have A:=orbitals_of_gramSchmidt (n:=8) t SB CaB WaB (U:=UaB) s (by intros;rw [WaB];try simp only [Finset.sum_range,Finset.sum_attach]) (by intros;rw [UaB];try simp only [Finset.sum_range]) wa
 --> A : Orbitals 8 (combine 45 bas UaB)
 have B:=orbitals_of_gramSchmidt (n:=7) t SB CbB WbB (U:=UbB) s (by intros;rw [WbB];try simp only [Finset.sum_range,Finset.sum_attach]) (by intros;rw [UbB];try simp only [Finset.sum_range]) wb
 --> B : Orbitals 7 (combine 45 bas UbB)
 obtain ⟨o1,o2,o3⟩:=occupy_spec (N:=15) A B rfl
 --> o1 : Trial (occupy 15 8 (combine 45 bas UaB) (combine 45 bas UbB))
 --> o2 : Pauli 8 (occupy 15 8 (combine 45 bas UaB) (combine 45 bas UbB))
 --> o3 : ∫ (x : Config 15), occupy 15 8 (combine 45 bas UaB) (combine 45 bas UbB) x ^ 2 = 1
 apply (regular_molecule _ _ _).groundEnergy_lt ((smoothable_pauli 8).admits o1 o2)
 --> ⊢ (molecule 15 8 geometryB).energy (occupy 15 8 (combine 45 bas UaB) (combine 45 bas UbB)) < -76.933 * ∫ (x : Config 15), occupy 15 8 (combine 45 bas UaB) (combine 45 bas UbB) x ^ 2
 rw [o3,mul_one,←form_self,(elements_molecule 15 8 geometryB).density (P:=DaB) (Q:=DbB) t A B rfl (fun _ _=>rfl) (fun _ _=>rfl),vn]
 --> ⊢ vnB + ∑ p ∈ range 45, ∑ q ∈ range 45, (DaB p q + DbB p q) * form₁ (fun y => -(List.map (fun n => n.1 / ‖y - n.2‖) geometryB).sum) (bas p) (bas q) + (∑ p ∈ range 45, ∑ q ∈ range 45, ∑ r ∈ range 45, ∑ s ∈ range 45, ((DaB p q + DbB p q) * (DaB r s + DbB r s) - DaB p s * DaB q r - DbB p s * DbB q r) * ∫ (y : Space) (z : Space), (bas p * bas q) y * (bas r * bas s) z / ‖y - z‖) / 2 < -76.933
 refine lt_of_eq_of_lt (congrArg₂ (fun a b:ℝ=>vnB+a+b/2) ?_ ?_) E
 --> ⊢ … = ∑ p ∈ range 45, ∑ q ∈ range 45, (DaB p q + DbB p q) * (∑ k ∈ range 3, kiB p q k / 2 - ∑ a ∈ range 4, ZB a * atB p q a)
 all_goals refine sum_congr rfl fun p hp=>sum_congr rfl fun q hq=>?_
 --> p : ℕ;  hp : p ∈ range 45;  q : ℕ;  hq : q ∈ range 45
 --> ⊢ (DaB p q + DbB p q) * form₁ (fun y => -(List.map (fun n => n.1 / ‖y - n.2‖) geometryB).sum) (bas p) (bas q) = (DaB p q + DbB p q) * (∑ k ∈ range 3, kiB p q k / 2 - ∑ a ∈ range 4, ZB a * atB p q a)
 all_goals rw [mem_range] at hp hq;have h:=ab p hp q hq
 --> hp : p < 45;  hq : q < 45;  h : 0 < BB p 3 + BB q 3
 · have tp:=t p hp
   --> tp : Trial (bas p)
   have tq:=t q hq
   --> tq : Trial (bas q)
   congr 1
   --> ⊢ … = ∑ k ∈ range 3, kiB p q k / 2 - ∑ a ∈ range 4, ZB a * atB p q a
   simp only [geo,sum_nucleiOf]
   --> ⊢ form₁ (fun y => -∑ x ∈ range 4, ZB x / ‖y - !₂[XB x 0, XB x 1, XB x 2]‖) (bas p) (bas q) = …
   rw [form₁_eq (by fun_prop) tp tq,sub_eq_add_neg]
   --> ⊢ ∑ k, (∫ (x : Space), pd (unit k) (bas p) x * pd (unit k) (bas q) x) / 2 + ∫ (x : Space), (-∑ x_1 ∈ range 4, ZB x_1 / ‖x - !₂[XB x_1 0, XB x_1 1, XB x_1 2]‖) * (bas p x * bas q x) = ∑ k ∈ range 3, kiB p q k / 2 + -∑ a ∈ range 4, ZB a * atB p q a
   refine congrArg₂ _ ?_ ?_
   --> ⊢ ∑ k, (∫ (x : Space), pd (unit k) (bas p) x * pd (unit k) (bas q) x) / 2 = ∑ k ∈ range 3, kiB p q k / 2
   · simp only [bas,gto_slopes h,kiB,ovB,Finset.sum_range,Finset.prod_range,Fin.val_inj]
   --> ⊢ … = -∑ a ∈ range 4, ZB a * atB p q a
   simp only [neg_mul,integral_neg,sum_mul]
   --> ⊢ -∫ (a : Space), ∑ i ∈ range 4, ZB i / ‖a - !₂[XB i 0, XB i 1, XB i 2]‖ * (bas p a * bas q a) = -∑ a ∈ range 4, ZB a * atB p q a
   rw [integral_finsetSum _ (by intros;/-> a✝ : i✝ ∈ range 4  ⊢ Integrable (fun a => ZB i✝ / ‖a - !₂[XB i✝ 0, XB i✝ 1, XB i✝ 2]‖ * (bas p a * bas q a)) volume -/ fun_prop)]
   --> ⊢ -∑ i ∈ range 4, ∫ (a : Space), … = -∑ a ∈ range 4, ZB a * atB p q a
   refine congrArg _ (sum_congr rfl fun a _=>?_)
   --> a : ℕ;  x✝ : a ∈ range 4
   --> ⊢ ∫ (a_1 : Space), ZB a / ‖a_1 - !₂[XB a 0, XB a 1, XB a 2]‖ * (bas p a_1 * bas q a_1) = ZB a * atB p q a
   have:∫x,1/‖x-R a‖*(bas p x*bas q x)=atB p q a:=by
    unfold bas;rw [gto_coulomb h]
    --> ⊢ (2 * Real.pi / (BB p 3 + BB q 3) * hermiteSum (BB p 3) (WithLp.toLp 2 fun k => BB p ↑k) (fun x => 0) (BB q 3) (WithLp.toLp 2 fun k => BB q ↑k) (fun x => 0) fun t => hermiteCoulomb 0 (BB p 3 + BB q 3) t (productCentre (BB p 3) (WithLp.toLp 2 fun k => BB p ↑k) (BB q 3) (WithLp.toLp 2 fun k => BB q ↑k) - R a)) = atB p q a
    simp [hermiteSum,hermiteCoulomb_zero,atB,prB,pcB,productCentre,sum_range_succ,R]
   rw [←this,←integral_const_mul];congr 1;ext x;unfold R;/-> x : Space  ⊢ ZB a / ‖x - !₂[XB a 0, XB a 1, XB a 2]‖ * (bas p x * bas q x) = ZB a * (1 / ‖x - !₂[XB a 0, XB a 1, XB a 2]‖ * (bas p x * bas q x)) -/ ring
 --> hp : p < 45;  hq : q < 45;  h : 0 < BB p 3 + BB q 3
 --> ⊢ ∑ r ∈ range 45, ∑ s ∈ range 45, ((DaB p q + DbB p q) * (DaB r s + DbB r s) - DaB p s * DaB q r - DbB p s * DbB q r) * ∫ (y : Space) (z : Space), (bas p * bas q) y * (bas r * bas s) z / ‖y - z‖ = ∑ r ∈ range 45, ∑ s ∈ range 45, ((DaB p q + DbB p q) * (DaB r s + DbB r s) - DaB p s * DaB q r - DbB p s * DbB q r) * erB p q r s
 · refine sum_congr rfl fun r hr=>sum_congr rfl fun s hs=>congrArg _ ?_
   --> r : ℕ;  hr : r ∈ range 45;  s : ℕ;  hs : s ∈ range 45
   --> ⊢ ∫ (y : Space) (z : Space), (bas p * bas q) y * (bas r * bas s) z / ‖y - z‖ = erB p q r s
   simp only [Pi.mul_apply,bas]
   --> ⊢ ∫ (y : Space) (z : Space), gto (BB p 3) (WithLp.toLp 2 fun k => BB p ↑k) (fun x => 0) y * gto (BB q 3) (WithLp.toLp 2 fun k => BB q ↑k) (fun x => 0) y * (gto (BB r 3) (WithLp.toLp 2 fun k => BB r ↑k) (fun x => 0) z * gto (BB s 3) (WithLp.toLp 2 fun k => BB s ↑k) (fun x => 0) z) / ‖y - z‖ = erB p q r s
   rw [gto_repulsion h (ab r (mem_range.1 hr) s (mem_range.1 hs))]
   simp [hermiteSum,hermiteCoulomb_zero,erB,prB,pcB,productCentre,sum_range_succ]
def l (a:ℕ) (x:Space) := liB a (x 0) (x 1) (x 2)
def S (x:Space) := ∑a∈range 4,Real.exp (l a x)
lemma Sp (x):0<S x := sum_pos (fun _ _=>Real.exp_pos _) (by simp)
def ch (a x) := Real.exp ((l a x-Real.log (S x))/2)
lemma ch2 (a x):ch a x^2=Real.exp (l a x)/S x := by
 rw [ch,sq,←Real.exp_add,add_halves,Real.exp_sub,Real.exp_log (Sp x)]
lemma one (x):∑a∈range 4,ch a x^2=1 := by
 simp only [ch2,←sum_div];exact div_self (Sp x).ne'
lemma sm (a):ContDiff ℝ (⊤:ℕ∞) (ch a) := by
 have:ContDiff ℝ (⊤:ℕ∞) fun x=>Real.log (S x):=ContDiff.log (by unfold S l liB;fun_prop) fun x=>(Sp x).ne'
 exact ((ContDiff.sub (by unfold l liB;fun_prop) this).div_const 2).exp
lemma der (x:Space) (k:Fin 3):∃m,∀a,pd (unit k) (ch a) x=ch a x*((PB a (k+3)-m)/2) := by
 have d:DifferentiableAt ℝ (fun t:ℝ=>Real.log (S (x+t•unit k))) 0:=DifferentiableAt.log (by unfold S l liB;fun_prop) (Sp _).ne'
 refine ⟨deriv (fun t:ℝ=>Real.log (S (x+t•unit k))) 0,fun a=>pd_of_line ((sm a).differentiable (by simp) x) ?_⟩
 --> a : ℕ
 --> ⊢ HasDerivAt (fun t => ch a (x + t • unit k)) (ch a x * ((PB a (↑k + 3) - deriv (fun t => Real.log (S (x + t • unit k))) 0) / 2)) 0
 have e (t:ℝ):l a (x+t•unit k)=l a x+t*PB a (k+3):=by fin_cases k <;> simp [l,liB,QM.unit] <;> ring
 simpa [ch,e] using (((((hasDerivAt_id (0:ℝ)).mul_const (PB a (k+3))).const_add (l a x)).sub d.hasDerivAt).div_const 2).exp
lemma loc {u:Space→ℝ} (hu:Test u) (x:Space) (k:Fin 3) (m:ℝ):∑a∈range 4,pd (unit k) (fun y=>ch a y*u y) x^2≤pd (unit k) u x^2+(∑a∈range 4,ch a x^2*(PB a (k+3)-m)^2/4)*u x^2 := …  -- left out, as it's much like another proof
def sc (a:ℕ) (x:Space) := PB a 9*softCoulomb (1/√(TB 0+PB a 10)) ‖x-R a‖
def Good (x:Space):Prop := (∀a,x≠R a)→∃u v w,TB 1≤∑a∈range 4,((ch a x^2*PB a 8-ZB a)/‖x-R a‖+sc a x-ch a x^2*coB a u v w)
lemma nr (x:Space):‖x‖=nrB (x 0) (x 1) (x 2) := by simp [EuclideanSpace.norm_eq,nrB,Fin.sum_univ_three]
lemma ra (a) (x:Space):raB a (x 0) (x 1) (x 2)=‖x-R a‖ := by rw [nr];/-> ⊢ raB a (x.ofLp 0) (x.ofLp 1) (x.ofLp 2) = nrB ((x - R a).ofLp 0) ((x - R a).ofLp 1) ((x - R a).ofLp 2) -/ rfl
lemma so (m r):soB m r=softCoulomb m r := (softCoulomb_eq_boys m r).symm
lemma lo (a) {x c:Space} {d} (h:‖x-c‖≤d):loB a (c 0) (c 1) (c 2) d≤ch a x^2 := by
 rw [ch2,←one_div_div,loB]
 --> ⊢ 1 / ∑ b ∈ range 4, Real.exp (liB b (c.ofLp 0) (c.ofLp 1) (c.ofLp 2) - liB a (c.ofLp 0) (c.ofLp 1) (c.ofLp 2) + dkB a b * d) ≤ 1 / (S x / Real.exp (l a x))
 apply one_div_le_one_div_of_le (div_pos (Sp x) (Real.exp_pos _))
 --> ⊢ S x / Real.exp (l a x) ≤ …
 rw [S,sum_div];refine sum_le_sum fun b _=>?_
 --> b : ℕ;  x✝ : b ∈ range 4  ⊢ Real.exp (l b x) / Real.exp (l a x) ≤ …
 rw [←Real.exp_sub,Real.exp_le_exp]
 --> ⊢ l b x - l a x ≤ liB b (c.ofLp 0) (c.ofLp 1) (c.ofLp 2) - liB a (c.ofLp 0) (c.ofLp 1) (c.ofLp 2) + dkB a b * d
 let k:Space:=!₂[PB b 3-PB a 3,PB b 4-PB a 4,PB b 5-PB a 5]
 have i:=(real_inner_le_norm k (x-c)).trans (mul_le_mul_of_nonneg_left h (norm_nonneg _))
 --> i : inner ℝ k (x - c) ≤ ‖k‖ * d
 rw [show ‖k‖=dkB a b from nr k] at i
 --> i : inner ℝ k (x - c) ≤ dkB a b * d
 simp [k,PiLp.inner_apply,Fin.sum_univ_three] at i
 --> i : (x.ofLp 0 - c.ofLp 0) * (PB b 3 - PB a 3) + (x.ofLp 1 - c.ofLp 1) * (PB b 4 - PB a 4) + (x.ofLp 2 - c.ofLp 2) * (PB b 5 - PB a 5) ≤ dkB a b * d
 unfold l liB;/-> ⊢ PB b 3 * x.ofLp 0 + PB b 4 * x.ofLp 1 + PB b 5 * x.ofLp 2 + PB b 6 - (PB a 3 * x.ofLp 0 + PB a 4 * x.ofLp 1 + PB a 5 * x.ofLp 2 + PB a 6) ≤ PB b 3 * c.ofLp 0 + PB b 4 * c.ofLp 1 + PB b 5 * c.ofLp 2 + PB b 6 - (PB a 3 * c.ofLp 0 + PB a 4 * c.ofLp 1 + PB a 5 * c.ofLp 2 + PB a 6) + dkB a b * d -/ linarith
lemma anti {m r s:ℝ} (hm:0≤ m) (hr:0≤ r) (h:r≤ s):softCoulomb m s≤ softCoulomb m r := …  -- left out, as it's much like another proof
lemma iz {p:Prop} [Decidable p] (h:(if p then 0 else 1:ℕ)=0):p := by simpa using h
lemma cell (F:MB.Facts) {x c:Space} {d} (h:‖x-c‖≤d) (H:cellB (c 0) (c 1) (c 2) d=0):Good x := by
 intro ne
 --> ne : ∀ (a : ℕ), x ≠ R a
 --> ⊢ ∃ u v w, TB 1 ≤ ∑ a ∈ range 4, ((ch a x ^ 2 * PB a 8 - ZB a) / ‖x - R a‖ + sc a x - ch a x ^ 2 * coB a u v w)
 unfold cellB at H
 extract_lets L u v w C M at H
 --> L : ℕ → ℝ;  u v w : ℝ;  C : ℕ → ℝ;  M : ℝ
 --> H : (if (∑ a ∈ range 4, if 0 < L a * PB a 8 - ZB a ∨ d < raB a (c.ofLp 0) (c.ofLp 1) (c.ofLp 2) then 0 else 1) = 0 ∧ TB 1 + M ≤ ∑ a ∈ range 4, (teB a (L a) (raB a (c.ofLp 0) (c.ofLp 1) (c.ofLp 2)) d + L a * (M - C a)) then 0 else 1) = 0
 obtain ⟨h1,h2⟩:=iz H
 --> h1 : (∑ a ∈ range 4, if 0 < L a * PB a 8 - ZB a ∨ d < raB a (c.ofLp 0) (c.ofLp 1) (c.ofLp 2) then 0 else 1) = 0
 --> h2 : TB 1 + M ≤ ∑ a ∈ range 4, (teB a (L a) (raB a (c.ofLp 0) (c.ofLp 1) (c.ofLp 2)) d + L a * (M - C a))
 use u,v,w
 --> ⊢ TB 1 ≤ ∑ a ∈ range 4, ((ch a x ^ 2 * PB a 8 - ZB a) / ‖x - R a‖ + sc a x - ch a x ^ 2 * coB a u v w)
 have key:∀a∈range 4,teB a (L a) (raB a (c 0) (c 1) (c 2)) d+L a*(M-C a)≤((ch a x^2*PB a 8-ZB a)/‖x-R a‖+sc a x-ch a x^2*C a)+ch a x^2*M:=by
  intro a ha
  --> a : ℕ;  ha : a ∈ range 4
  have o:=iz (sum_eq_zero_iff.1 h1 a ha)
  --> o : 0 < L a * PB a 8 - ZB a ∨ d < raB a (c.ofLp 0) (c.ofLp 1) (c.ofLp 2)
  rw [mem_range] at ha
  --> ha : a < 4
  obtain ⟨z,q,-⟩:=F.2.2.2.2.2.1 a ha
  --> z : 0 < PB a 8;  q : 0 < PB a 9
  have l:L a≤ch a x^2:=lo a h
  have m:C a≤M:=by interval_cases a <;> simp [M]
  have r:=norm_sub_pos_iff.2 (ne a)
  --> r : 0 < ‖x - R a‖
  have t:=abs_norm_sub_norm_le (x-R a) (c-R a)
  --> t : |‖x - R a‖ - ‖c - R a‖| ≤ ‖x - R a - (c - R a)‖
  rw [sub_sub_sub_cancel_right] at t
  --> t : |‖x - R a‖ - ‖c - R a‖| ≤ ‖x - c‖
  obtain ⟨t1,t2⟩:=abs_le.1 (t.trans h)
  --> t1 : -d ≤ ‖x - R a‖ - ‖c - R a‖;  t2 : ‖x - R a‖ - ‖c - R a‖ ≤ d
  rw [ra] at o ⊢
  --> o : 0 < L a * PB a 8 - ZB a ∨ d < ‖c - R a‖  ⊢ teB a (L a) ‖c - R a‖ d + L a * (M - C a) ≤ …
  have:teB a (L a) ‖c-R a‖ d≤(ch a x^2*PB a 8-ZB a)/‖x-R a‖+sc a x:=by
   simp only [teB,so]
   --> ⊢ (if 0 < L a * PB a 8 - ZB a then (L a * PB a 8 - ZB a) / (‖c - R a‖ + d) else (L a * PB a 8 - ZB a) / (‖c - R a‖ - d)) + PB a 9 * softCoulomb (1 / √(TB 0 + PB a 10)) (‖c - R a‖ + d) ≤ …
   refine add_le_add (le_trans (b:=(L a*PB a 8-ZB a)/‖x-R a‖) ?_ (by gcongr)) (mul_le_mul_of_nonneg_left (anti (by positivity) r.le (by linarith)) q.le)
   --> ⊢ … ≤ (L a * PB a 8 - ZB a) / ‖x - R a‖
   split_ifs with p
   --> p : 0 < L a * PB a 8 - ZB a
   --> ⊢ (L a * PB a 8 - ZB a) / (‖c - R a‖ + d) ≤ (L a * PB a 8 - ZB a) / ‖x - R a‖
   · exact div_le_div_of_nonneg_left p.le r (by linarith)
   --> p : ¬0 < L a * PB a 8 - ZB a
   --> ⊢ (L a * PB a 8 - ZB a) / (‖c - R a‖ - d) ≤ (L a * PB a 8 - ZB a) / ‖x - R a‖
   · rw [div_le_div_iff₀ (sub_pos.2 (o.resolve_left p)) r]
     --> ⊢ (L a * PB a 8 - ZB a) * ‖x - R a‖ ≤ (L a * PB a 8 - ZB a) * (‖c - R a‖ - d)
     exact mul_le_mul_of_nonpos_left (by linarith) (not_lt.1 p)
  linarith [mul_le_mul_of_nonneg_right l (sub_nonneg.2 m)]
 have:=h2.trans (sum_le_sum key)
 --> this : TB 1 + M ≤ ∑ i ∈ range 4, ((ch i x ^ 2 * PB i 8 - ZB i) / ‖x - R i‖ + sc i x - ch i x ^ 2 * C i + ch i x ^ 2 * M)
 rw [sum_add_distrib,←sum_mul,one,one_mul] at this
 --> this : TB 1 + M ≤ ∑ x_1 ∈ range 4, ((ch x_1 x ^ 2 * PB x_1 8 - ZB x_1) / ‖x - R x_1‖ + sc x_1 x - ch x_1 x ^ 2 * C x_1) + M
 exact le_of_add_le_add_right this
lemma half {x c h:ℝ} (H:|x-c|≤h):∃i∈range 2,|x-(c+((i:ℕ)-0.5)*h)|≤h/2 := …  -- left out, as it's much like another proof
lemma tree (F:MB.Facts) (x:Space) (n:ℕ):∀a b c h,treeB n a b c h=0→|x 0-a|≤h→|x 1-b|≤h→|x 2-c|≤h→Good x := by
 induction n with
 --> ⊢ ∀ (a b c h : ℝ), treeB 0 a b c h = 0 → |x.ofLp 0 - a| ≤ h → |x.ofLp 1 - b| ≤ h → |x.ofLp 2 - c| ≤ h → Good x
 | zero=>intro a b c h H;rw [treeB] at H;/-> a b c h : ℝ;  H : (if 0 = 0 then 1 else if cellB a b c (1.733 * h) = 0 then 0 else ∑ i ∈ range 2, ∑ j ∈ range 2, ∑ k ∈ range 2, treeB (0 - 1) (a + (↑i - 0.5) * h) (b + (↑j - 0.5) * h) (c + (↑k - 0.5) * h) (h / 2)) = 0 -/ simp at H
 | succ n ih=>
  --> ih : ∀ (a b c h : ℝ), treeB n a b c h = 0 → |x.ofLp 0 - a| ≤ h → |x.ofLp 1 - b| ≤ h → |x.ofLp 2 - c| ≤ h → Good x
  --> ⊢ ∀ (a b c h : ℝ), treeB (n + 1) a b c h = 0 → …
  intro a b c h H p q r
  --> a b c h : ℝ;  H : treeB (n + 1) a b c h = 0;  p : |x.ofLp 0 - a| ≤ h;  q : |x.ofLp 1 - b| ≤ h
  --> r : |x.ofLp 2 - c| ≤ h
  rw [treeB,if_neg (by omega)] at H
  --> H : (if cellB a b c (1.733 * h) = 0 then 0 else ∑ i ∈ range 2, ∑ j ∈ range 2, ∑ k ∈ range 2, treeB (n + 1 - 1) (a + (↑i - 0.5) * h) (b + (↑j - 0.5) * h) (c + (↑k - 0.5) * h) (h / 2)) = 0
  split_ifs at H with g
  --> g : cellB a b c (1.733 * h) = 0;  H : 0 = 0
  · refine cell F (c:=!₂[a,b,c]) ?_ g
    --> ⊢ ‖x - !₂[a, b, c]‖ ≤ 1.733 * h
    have h0:=(abs_nonneg _).trans p
    --> h0 : 0 ≤ h
    have s {t:ℝ} (e:|t|≤h):t^2≤h^2:=sq_le_sq' (abs_le.1 e).1 (abs_le.1 e).2
    rw [nr,nrB,Real.sqrt_le_left (by positivity)]
    --> ⊢ (x - !₂[a, b, c]).ofLp 0 ^ 2 + (x - !₂[a, b, c]).ofLp 1 ^ 2 + (x - !₂[a, b, c]).ofLp 2 ^ 2 ≤ (1.733 * h) ^ 2
    change (x 0-a)^2+(x 1-b)^2+(x 2-c)^2≤_
    --> ⊢ (x.ofLp 0 - a) ^ 2 + (x.ofLp 1 - b) ^ 2 + (x.ofLp 2 - c) ^ 2 ≤ (1.733 * h) ^ 2
    linarith [s p,s q,s r,sq_nonneg h]
  --> g : ¬cellB a b c (1.733 * h) = 0
  --> H : ∑ i ∈ range 2, ∑ j ∈ range 2, ∑ k ∈ range 2, treeB (n + 1 - 1) (a + (↑i - 0.5) * h) (b + (↑j - 0.5) * h) (c + (↑k - 0.5) * h) (h / 2) = 0
  obtain ⟨i,hi,p⟩:=half p
  --> i : ℕ;  hi : i ∈ range 2;  p : |x.ofLp 0 - (a + (↑i - 0.5) * h)| ≤ h / 2
  obtain ⟨j,hj,q⟩:=half q
  --> j : ℕ;  hj : j ∈ range 2;  q : |x.ofLp 1 - (b + (↑j - 0.5) * h)| ≤ h / 2
  obtain ⟨k,hk,r⟩:=half r
  --> k : ℕ;  hk : k ∈ range 2;  r : |x.ofLp 2 - (c + (↑k - 0.5) * h)| ≤ h / 2
  exact ih _ _ _ _ (sum_eq_zero_iff.1 (sum_eq_zero_iff.1 (sum_eq_zero_iff.1 H i hi) j hj) k hk) p q r
lemma good (F:MB.Facts) (x):Good x := …  -- left out, as it's much like another proof
def V (x:Space) := ∑a∈range 4,(sc a x-ZB a/‖x-R a‖)
lemma wV:Weight V := by unfold V sc;fun_prop
def den (v u:Space→ℝ) (x:Space) := ∑k,pd (unit k) u x*pd (unit k) u x/2+v x*(u x*u x)
lemma di {v u} (hv:Weight v) (hu:Test u) (e:ℝ):Integrable (fun x=>den v u x-e*u x^2) ∧ ∫x,(den v u x-e*u x^2)=form₁ v u u-e*∫x,u x^2 := …  -- left out, as it's much like another proof
lemma bl (a j):bohrLevel (PB a 8) j=blB a j := rfl
def orb (a:ℕ) (q:ℕ×ℤ×ℕ) (x:Space) := ch a x*hydrogenState (PB a 8) q (x-R a)
lemma body (F:MB.Facts) (u:Space→ℝ) (hu:Test u):TB 1*∫x,u x^2≤form₁ V u u+∑a∈range 4,∑q∈hydrogenShells (nB a),weB a (q.2.2+q.1)*(∫x,orb a q x*u x)^2 := by
 have A (a):=di (v:=fun x=> -PB a 8/‖x-R a‖) (by fun_prop) (hu.smooth_mul (sm a)) (blB a (nB a))
 --> A : ∀ (a : ℕ), Integrable (fun x => den (fun x => -PB a 8 / ‖x - R a‖) (fun x => ch a x * u x) x - blB a (nB a) * (ch a x * u x) ^ 2) volume ∧ ∫ (x : Space), den (fun x => -PB a 8 / ‖x - R a‖) (fun x => ch a x * u x) x - blB a (nB a) * (ch a x * u x) ^ 2 = (form₁ (fun x => -PB a 8 / ‖x - R a‖) (fun x => ch a x * u x) fun x => ch a x * u x) - blB a (nB a) * ∫ (x : Space), (ch a x * u x) ^ 2
 have B:=di wV hu (TB 1)
 --> B : Integrable (fun x => den V u x - TB 1 * u x ^ 2) volume ∧ ∫ (x : Space), den V u x - TB 1 * u x ^ 2 = form₁ V u u - TB 1 * ∫ (x : Space), u x ^ 2
 have I:=integral_mono_ae (integrable_finsetSum (range 4) fun a _=>(A a).1) B.1 (by
  --> ⊢ (fun a => ∑ i ∈ range 4, (den (fun x => -PB i 8 / ‖x - R i‖) (fun x => ch i x * u x) a - blB i (nB i) * (ch i a * u a) ^ 2)) ≤ᵐ[volume] fun x => den V u x - TB 1 * u x ^ 2
  filter_upwards [ae_all_iff.2 fun a=>volume.ae_ne (R a)] with x hx
  --> x : Space;  hx : ∀ (i : ℕ), x ≠ R i
  --> ⊢ ∑ i ∈ range 4, (den (fun x => -PB i 8 / ‖x - R i‖) (fun x => ch i x * u x) x - blB i (nB i) * (ch i x * u x) ^ 2) ≤ den V u x - TB 1 * u x ^ 2
  obtain ⟨a,b,c,h⟩:=good F x hx
  --> a b c : ℝ
  --> h : TB 1 ≤ ∑ a_1 ∈ range 4, ((ch a_1 x ^ 2 * PB a_1 8 - ZB a_1) / ‖x - R a_1‖ + sc a_1 x - ch a_1 x ^ 2 * coB a_1 a b c)
  have h:=mul_le_mul_of_nonneg_right h (sq_nonneg (u x))
  --> h : TB 1 * u x ^ 2 ≤ (∑ a_1 ∈ range 4, …) * u x ^ 2
  have p:=loc hu x 0 a
  --> p : ∑ a ∈ range 4, pd (unit 0) (fun y => ch a y * u y) x ^ 2 ≤ pd (unit 0) u x ^ 2 + (∑ a_1 ∈ range 4, ch a_1 x ^ 2 * (PB a_1 (↑0 + 3) - a) ^ 2 / 4) * u x ^ 2
  have q:=loc hu x 1 b
  --> q : ∑ a ∈ range 4, pd (unit 1) (fun y => ch a y * u y) x ^ 2 ≤ pd (unit 1) u x ^ 2 + (∑ a ∈ range 4, ch a x ^ 2 * (PB a (↑1 + 3) - b) ^ 2 / 4) * u x ^ 2
  have r:=loc hu x 2 c
  --> r : ∑ a ∈ range 4, pd (unit 2) (fun y => ch a y * u y) x ^ 2 ≤ pd (unit 2) u x ^ 2 + (∑ a ∈ range 4, ch a x ^ 2 * (PB a (↑2 + 3) - c) ^ 2 / 4) * u x ^ 2
  simp only [den,V,coB,sum_range_succ,sum_range_zero,Fin.sum_univ_three,Fin.val_zero,Fin.val_one,Fin.val_two,Nat.reduceAdd] at h p q r ⊢
  --> p : 0 + pd (unit 0) (fun y => ch 0 y * u y) x ^ 2 + pd (unit 0) (fun y => ch 1 y * u y) x ^ 2 + pd (unit 0) (fun y => ch 2 y * u y) x ^ 2 + pd (unit 0) (fun y => ch 3 y * u y) x ^ 2 ≤ pd (unit 0) u x ^ 2 + (0 + ch 0 x ^ 2 * (PB 0 3 - a) ^ 2 / 4 + ch 1 x ^ 2 * (PB 1 3 - a) ^ 2 / 4 + ch 2 x ^ 2 * (PB 2 3 - a) ^ 2 / 4 + ch 3 x ^ 2 * (PB 3 3 - a) ^ 2 / 4) * u x ^ 2
  --> q : 0 + pd (unit 1) (fun y => ch 0 y * u y) x ^ 2 + pd (unit 1) (fun y => ch 1 y * u y) x ^ 2 + pd (unit 1) (fun y => ch 2 y * u y) x ^ 2 + pd (unit 1) (fun y => ch 3 y * u y) x ^ 2 ≤ pd (unit 1) u x ^ 2 + (0 + ch 0 x ^ 2 * (PB 0 4 - b) ^ 2 / 4 + ch 1 x ^ 2 * (PB 1 4 - b) ^ 2 / 4 + ch 2 x ^ 2 * (PB 2 4 - b) ^ 2 / 4 + ch 3 x ^ 2 * (PB 3 4 - b) ^ 2 / 4) * u x ^ 2
  --> r : 0 + pd (unit 2) (fun y => ch 0 y * u y) x ^ 2 + pd (unit 2) (fun y => ch 1 y * u y) x ^ 2 + pd (unit 2) (fun y => ch 2 y * u y) x ^ 2 + pd (unit 2) (fun y => ch 3 y * u y) x ^ 2 ≤ pd (unit 2) u x ^ 2 + (0 + ch 0 x ^ 2 * (PB 0 5 - c) ^ 2 / 4 + ch 1 x ^ 2 * (PB 1 5 - c) ^ 2 / 4 + ch 2 x ^ 2 * (PB 2 5 - c) ^ 2 / 4 + ch 3 x ^ 2 * (PB 3 5 - c) ^ 2 / 4) * u x ^ 2
  --> ⊢ (long)
  linear_combination h+p/2+q/2+r/2)
 --> I : ∫ (x : Space), ∑ i ∈ range 4, (den (fun x => -PB i 8 / ‖x - R i‖) (fun x => ch i x * u x) x - blB i (nB i) * (ch i x * u x) ^ 2) ≤ ∫ (x : Space), den V u x - TB 1 * u x ^ 2
 rw [integral_finsetSum _ fun a _=>(A a).1,B.2] at I
 --> I : ∑ i ∈ range 4, ∫ (a : Space), den (fun x => -PB i 8 / ‖x - R i‖) (fun x => ch i x * u x) a - blB i (nB i) * (ch i a * u a) ^ 2 ≤ form₁ V u u - TB 1 * ∫ (x : Space), u x ^ 2
 have K:=le_trans (sum_le_sum (f:=fun a=> -∑q∈hydrogenShells (nB a),weB a (q.2.2+q.1)*(∫x,orb a q x*u x)^2) (fun a ha=>by
  --> a : ℕ;  ha : a ∈ range 4
  --> ⊢ -… ≤ ∫ (a_1 : Space), den (fun x => -PB a 8 / ‖x - R a‖) (fun x => ch a x * u x) a_1 - blB a (nB a) * (ch a a_1 * u a_1) ^ 2
  rw [(A a).2]
  --> ⊢ … ≤ (form₁ (fun x => -PB a 8 / ‖x - R a‖) (fun x => ch a x * u x) fun x => ch a x * u x) - blB a (nB a) * ∫ (x : Space), (ch a x * u x) ^ 2
  have h:=hydrogen_shells (F.2.2.2.2.2.1 a (mem_range.1 ha)).1 (R a) (nB a) (hu.smooth_mul (sm a))
  --> h : (bohrLevel (PB a 8) (nB a) * ∫ (x : Space), (ch a x * u x) ^ 2) - ∑ q ∈ hydrogenShells (nB a), (bohrLevel (PB a 8) (nB a) - bohrLevel (PB a 8) (q.2.2 + q.1)) * (∫ (x : Space), hydrogenState (PB a 8) q (x - R a) * (ch a x * u x)) ^ 2 ≤ form₁ (fun x => -PB a 8 / ‖x - R a‖) (fun x => ch a x * u x) fun x => ch a x * u x
  have e (q x):hydrogenState (PB a 8) q (x-R a)*(ch a x*u x)=orb a q x*u x:=by unfold orb;/-> ⊢ hydrogenState (PB a 8) q (x - R a) * (ch a x * u x) = ch a x * hydrogenState (PB a 8) q (x - R a) * u x -/ ring
  simp only [bl,e] at h
  --> h : (blB a (nB a) * ∫ (x : Space), (ch a x * u x) ^ 2) - ∑ q ∈ hydrogenShells (nB a), (blB a (nB a) - blB a (q.2.2 + q.1)) * (∫ (x : Space), orb a q x * u x) ^ 2 ≤ …
  rw [le_sub_iff_add_le,neg_add_eq_sub]
  --> ⊢ (blB a (nB a) * ∫ (x : Space), (ch a x * u x) ^ 2) - … ≤ form₁ (fun x => -PB a 8 / ‖x - R a‖) (fun x => ch a x * u x) fun x => ch a x * u x
  exact le_trans (sub_le_sub_left (sum_le_sum fun q _=>mul_le_mul_of_nonneg_right (le_abs_self _) (sq_nonneg _)) _) h)) I
 --> K : ∑ i ∈ range 4, -∑ q ∈ hydrogenShells (nB i), weB i (q.2.2 + q.1) * (∫ (x : Space), orb i q x * u x) ^ 2 ≤ form₁ V u u - TB 1 * ∫ (x : Space), u x ^ 2
 rw [sum_neg_distrib] at K;/-> K : -∑ x ∈ range 4, ∑ q ∈ hydrogenShells (nB x), weB x (q.2.2 + q.1) * (∫ (x_1 : Space), orb x q x_1 * u x_1) ^ 2 ≤ … -/ linarith
lemma orbp {a q n} (z:0<PB a 8) (hq:q∈hydrogenShells n):Rapid (orb a q) ∧ ∫x,orb a q x^2≤1 ∨ 4≤a := …  -- left out, as it's much like another proof
lemma pot (F:MB.Facts):∀ᵐx:Config 15,∑i,V (x i)+(vnB-JB/2-15*(1/√(2*Real.pi*TB 0)))≤(molecule 15 8 geometryB).potential x := by
 filter_upwards [ae_distinct] with x hx
 --> x : Config 15;  hx : ∀ (i j : Fin 15), i ≠ j → x i ≠ x j
 have o:=(onsager_clouds x (w:=fun _=>TB 0) (fun _=>F.2.2.2.2.1) (range 4) (PB · 9) R (v:=(PB · 10)) fun a ha=>(F.2.2.2.2.2.1 a (mem_range.1 ha)).2.2.1).trans (sum_le_sum fun i _=>sum_le_sum fun j hj=>softCoulomb_le _ (norm_sub_pos_iff.2 (hx i j (mem_Iio.1 hj).ne')))
 --> o : ∑ i, (∑ a ∈ range 4, PB a 9 * softCoulomb (1 / √(TB 0 + PB a 10)) ‖x i - R a‖ - 1 / √(2 * Real.pi * TB 0)) - (∑ a ∈ range 4, ∑ b ∈ range 4, PB a 9 * softCoulomb (1 / √(PB a 10 + PB b 10)) ‖R a - R b‖ * PB b 9) / 2 ≤ ∑ i, ∑ i_1 < i, 1 / ‖x i - x i_1‖
 have j:JB=∑a∈range 4,∑b∈range 4,PB a 9*softCoulomb (1/√(PB a 10+PB b 10)) ‖R a-R b‖*PB b 9:=by
  refine sum_congr rfl fun a _=>sum_congr rfl fun b _=>?_
  --> a : ℕ;  x✝¹ : a ∈ range 4;  b : ℕ;  x✝ : b ∈ range 4
  --> ⊢ PB a 9 * soB (1 / √(PB a 10 + PB b 10)) (if a = b then 0 else raB b (XB a 0) (XB a 1) (XB a 2)) * PB b 9 = …
  rw [so];split_ifs with h
  --> h : a = b  ⊢ PB a 9 * softCoulomb (1 / √(PB a 10 + PB b 10)) 0 * PB b 9 = …
  · simp [h]
  --> h : ¬a = b
  --> ⊢ PB a 9 * softCoulomb (1 / √(PB a 10 + PB b 10)) (raB b (XB a 0) (XB a 1) (XB a 2)) * PB b 9 = …
  · rw [←ra];/-> ⊢ … = PB a 9 * softCoulomb (1 / √(PB a 10 + PB b 10)) (raB b ((R a).ofLp 0) ((R a).ofLp 1) ((R a).ofLp 2)) * PB b 9 -/ rfl
 rw [←j] at o
 --> o : … - JB / 2 ≤ ∑ i, ∑ i_1 < i, 1 / ‖x i - x i_1‖
 simp only [molecule,vn]
 --> ⊢ ∑ i, V (x i) + (vnB - JB / 2 - 15 * (1 / √(2 * Real.pi * TB 0))) ≤ coulomb geometryB x + vnB
 simp only [coulomb,geo,sum_nucleiOf,V,sc,R,sum_sub_distrib,sum_const,card_univ,Fintype.card_fin,nsmul_eq_mul,Nat.cast_ofNat] at o ⊢
 --> o : ∑ x_1, ∑ a ∈ range 4, PB a 9 * softCoulomb (1 / √(TB 0 + PB a 10)) ‖x x_1 - !₂[XB a 0, XB a 1, XB a 2]‖ - 15 * (1 / √(2 * Real.pi * TB 0)) - JB / 2 ≤ ∑ i, ∑ i_1 < i, 1 / ‖x i - x i_1‖
 --> ⊢ ∑ x_1, ∑ x_2 ∈ range 4, PB x_2 9 * softCoulomb (1 / √(TB 0 + PB x_2 10)) ‖x x_1 - !₂[XB x_2 0, XB x_2 1, XB x_2 2]‖ - ∑ x_1, ∑ x_2 ∈ range 4, ZB x_2 / ‖x x_1 - !₂[XB x_2 0, XB x_2 1, XB x_2 2]‖ + … ≤ ∑ x_1, ∑ j < x_1, 1 / ‖x x_1 - x j‖ - ∑ x_1, ∑ x_2 ∈ range 4, ZB x_2 / ‖x x_1 - !₂[XB x_2 0, XB x_2 1, XB x_2 2]‖ + vnB
 linarith
lemma lower (F:MB.Facts): -140.889≤(molecule 15 8 geometryB).groundEnergy := by
 have rg:=regular_molecule 15 8 geometryB
 --> rg : Regular (molecule 15 8 geometryB)
 refine rg.le_groundEnergy_iff_states.2 fun u ⟨a,b,p,n⟩=>?_
 --> u : (Fin 15 → Space) → ℝ;  x✝ : (molecule 15 8 geometryB).IsState u;  a : ContDiff ℝ (↑⊤) u
 --> b : HasCompactSupport u;  p : (molecule 15 8 geometryB).Allowed u
 --> n : ∫ (x : Fin 15 → Space), u x ^ 2 = 1  ⊢ -140.889 ≤ (molecule 15 8 geometryB).energy u
 have t:Test u:=⟨a,b⟩
 let I:=(range 4).sigma fun a=>hydrogenShells (nB a)
 have O (i) (h:i∈I):=have k:=mem_range.1 (mem_sigma.1 h).1;(orbp (F.2.2.2.2.2.1 _ k).1 (mem_sigma.1 h).2).resolve_right (not_le.2 k)
 --> O : ∀ i ∈ I, Rapid (orb i.fst i.snd) ∧ ∫ (x : Space), orb i.fst i.snd x ^ 2 ≤ 1
 have f (s):=filling_squares (e:=TB 1) (t:=I) (w:=fun i=>weB i.1 (i.2.2.2+i.2.1)) (f:=fun i=>orb i.1 i.2) (up:=8) s (by norm_num) p t wV (fun i h=>(O i h).1) (fun _ _=>abs_nonneg _) (fun v hv=>by rw [sum_sigma];/-> s : ℕ;  v : Space → ℝ;  hv : Test v  ⊢ TB 1 * ∫ (y : Space), v y ^ 2 ≤ form₁ V v v + ∑ a ∈ range 4, ∑ s ∈ hydrogenShells (nB a), weB ⟨a, s⟩.fst (⟨a, s⟩.snd.2.2 + ⟨a, s⟩.snd.1) * (∫ (y : Space), orb ⟨a, s⟩.fst ⟨a, s⟩.snd y * v y) ^ 2 -/ exact body F v hv)
 --> f : ∀ (s : ℕ), (↑(spinCount 15 8 s) * TB 1 - ∑ a ∈ I, weB a.fst (a.snd.2.2 + a.snd.1) * ∫ (y : Space), orb a.fst a.snd y ^ 2) * ∫ (x : Config 15), u x ^ 2 ≤ ∑ i with spin 8 i = s, ((∫ (x : Config 15), gradSqOf i u x) / 2 + ∫ (x : Config 15), V (x i) * u x ^ 2)
 have f:=add_spins (f 0) (f 1)
 --> f : ((↑(spinCount 15 8 0) * TB 1 - …) * ∫ (x : Config 15), u x ^ 2) + (↑(spinCount 15 8 1) * TB 1 - ∑ a ∈ I, weB a.fst (a.snd.2.2 + a.snd.1) * ∫ (y : Space), orb a.fst a.snd y ^ 2) * ∫ (x : Config 15), u x ^ 2 ≤ ∑ i, …
 have c:∑i∈I,weB i.1 (i.2.2.2+i.2.1)*∫x,orb i.1 i.2 x^2≤costB:=by
  refine (sum_le_sum fun i h=>mul_le_of_le_one_right (abs_nonneg _) (O i h).2).trans (le_of_eq ?_)
  --> ⊢ ∑ i ∈ I, |blB i.fst (nB i.fst) - blB i.fst (i.snd.2.2 + i.snd.1)| = costB
  simp only [I,sum_sigma,sum_hydrogenShells];/-> ⊢ ∑ x ∈ range 4, ∑ x_1 ∈ range (nB x), ∑ x_2 ∈ range (2 * x_1 + 1), ∑ x_3 ∈ range (nB x - x_1), |blB x (nB x) - blB x (x_3 + x_1)| = costB -/ rfl
 have w:=rg.weight
 --> w : Weight (molecule 15 8 geometryB).potential
 have iv (i):Integrable fun x:Config 15=>V (x i)*u x^2:=by unfold V sc;/-> ⊢ Integrable (fun x => (∑ a ∈ range 4, (PB a 9 * softCoulomb (1 / √(TB 0 + PB a 10)) ‖x i - R a‖ - ZB a / ‖x i - R a‖)) * u x ^ 2) volume -/ fun_prop
 have js:=integrable_finsetSum univ fun i _=>iv i
 --> js : Integrable (fun a => ∑ i, V (a i) * u a ^ 2) volume
 have iu:Integrable fun x=>(vnB-JB/2-15*(1/√(2*Real.pi*TB 0)))*u x^2:=Integrable.const_mul (by fun_prop) _
 have m:=integral_mono_ae (g:=fun x=>(molecule 15 8 geometryB).potential x*u x^2) (js.add iu) (by fun_prop) ((pot F).mono fun x h=>by
  --> x : Config 15
  --> h : ∑ i, V (x i) + (vnB - JB / 2 - 15 * (1 / √(2 * Real.pi * TB 0))) ≤ (molecule 15 8 geometryB).potential x
  --> ⊢ ((fun a => ∑ i, V (a i) * u a ^ 2) + fun x => (vnB - JB / 2 - 15 * (1 / √(2 * Real.pi * TB 0))) * u x ^ 2) x ≤ (fun x => (molecule 15 8 geometryB).potential x * u x ^ 2) x
  simp only [Pi.add_apply,←sum_mul,←add_mul];exact mul_le_mul_of_nonneg_right h (sq_nonneg _))
 --> m : ∫ (x : Fin 15 → Space), ((fun a => ∑ i, V (a i) * u a ^ 2) + fun x => (vnB - JB / 2 - 15 * (1 / √(2 * Real.pi * TB 0))) * u x ^ 2) x ≤ ∫ (x : Fin 15 → Space), (molecule 15 8 geometryB).potential x * u x ^ 2
 rw [integral_add' js iu,integral_finsetSum _ fun i _=>iv i,integral_const_mul,n] at m
 --> m : (∑ i, ∫ (a : Config 15), V (a i) * u a ^ 2) + … * 1 ≤ …
 rw [energy_eq w t.trial]
 --> ⊢ -140.889 ≤ ∑ i, (∫ (x : Config 15), gradSqOf i u x) / (2 * (molecule 15 8 geometryB).mass i) + ∫ (x : Fin 15 → Space), (molecule 15 8 geometryB).potential x * u x ^ 2
 simp only [show ∀i,(molecule 15 8 geometryB).mass i=1 from fun _=>rfl,mul_one]
 --> ⊢ -140.889 ≤ ∑ x, (∫ (x_1 : Config 15), gradSqOf x u x_1) / 2 + …
 simp only [n,sum_add_distrib,show spinCount 15 8 0=8 from rfl,show spinCount 15 8 1=7 from rfl,Nat.cast_ofNat] at f
 --> f : (8 * TB 1 - …) * 1 + (7 * TB 1 - …) * 1 ≤ ∑ x, (∫ (x_1 : Config 15), gradSqOf x u x_1) / 2 + ∑ x, ∫ (x_1 : Config 15), V (x_1 x) * u x_1 ^ 2
 linarith [F.2.2.2.2.2.2.2]
end
end GB
end

-- Module Main
theorem Facts.MA (h : _root_.Facts) : MA.Facts := …  -- left out, as it's much like another proof
theorem Facts.MB (h : _root_.Facts) : MB.Facts := …  -- left out, as it's much like another proof
section
theorem main : Facts → Claim (-64.292) ∧ ¬Claim (63.961) := by
 intro h
 --> h : Facts
 unfold Claim quantity
 --> ⊢ -64.292 ≤ (molecule 15 8 geometryA).groundEnergy - (molecule 15 8 geometryB).groundEnergy ∧ ¬63.961 ≤ (molecule 15 8 geometryA).groundEnergy - (molecule 15 8 geometryB).groundEnergy
 exact ⟨by linarith [GA.lower h.MA,GB.upper h.MB],by linarith [GA.upper h.MA,GB.lower h.MB]⟩
end
```
